# Unrestricted Hartree-Fock energy of CH₃F₂N: bounds proved in Lean

## Problem

I want rigorous lower and upper bounds on the unrestricted Hartree-Fock energy of the molecule CH₃F₂N (SMILES FCNF), in hartree. I mean the global infimum over 17 spin-up and 17 spin-down real orbitals, orthonormal within each spin, with no spatial symmetry imposed. The model is nonrelativistic, with no basis set. The nuclei are fixed points, and the energy includes their repulsion. The Lean file below gives their positions in bohr.

## Result

The exact value is between -353.171 and -292.771. The bounds differ by 17% of the size of the lower one.

## The claim in Lean 4

```lean
import Mathlib

open MeasureTheory

abbrev Space := EuclideanSpace ℝ (Fin 3)

/-- `N` quantum particles: their masses, their potential energy, and a condition on their wave function. -/
structure Particles (N : ℕ) where
  mass : Fin N → ℝ
  potential : (Fin N → Space) → ℝ
  Allowed : ((Fin N → Space) → ℝ) → Prop

def Particles.IsState {N : ℕ} (S : Particles N) (ψ : (Fin N → Space) → ℝ) : Prop :=
  ContDiff ℝ (⊤ : ℕ∞) ψ ∧ HasCompactSupport ψ ∧ S.Allowed ψ ∧ ∫ x, ψ x ^ 2 = 1

noncomputable def kinetic {N : ℕ} (mass : Fin N → ℝ) (ψ : (Fin N → Space) → ℝ)
    (x : Fin N → Space) : ℝ :=
  ∑ i, ∑ k, fderiv ℝ ψ x (Pi.single i (EuclideanSpace.single k 1)) ^ 2 / (2 * mass i)

noncomputable def Particles.energy {N : ℕ} (S : Particles N) (ψ : (Fin N → Space) → ℝ) : ℝ :=
  ∫ x, (kinetic S.mass ψ x + S.potential x * ψ x ^ 2)

noncomputable def Particles.groundEnergy {N : ℕ} (S : Particles N) : ℝ :=
  sInf (S.energy '' {ψ | S.IsState ψ})

/-- The Pauli principle for electrons, of which the first `up` have spin up and the rest spin down. -/
def Pauli {N : ℕ} (up : ℕ) (ψ : (Fin N → Space) → ℝ) : Prop :=
  ∀ i j : Fin N, i ≠ j → (i.val < up ↔ j.val < up) → ∀ x, ψ (x ∘ Equiv.swap i j) = -ψ x

/-- The Coulomb energy of electrons at `x`, among nuclei given as (charge, position). -/
noncomputable def coulomb {N : ℕ} (nuclei : List (ℝ × Space)) (x : Fin N → Space) : ℝ :=
  ∑ i, ((∑ j ∈ Finset.Iio i, 1 / ‖x i - x j‖) - (nuclei.map fun n => n.1 / ‖x i - n.2‖).sum)

/-- The Coulomb repulsion of the nuclei, with each pair counted once. -/
noncomputable def nuclearRepulsion : List (ℝ × Space) → ℝ
  | [] => 0
  | n :: rest => (rest.map fun m => n.1 * m.1 / ‖n.2 - m.2‖).sum + nuclearRepulsion rest

/-- `N` electrons, `up` of them with spin up, among fixed nuclei. -/
noncomputable def molecule (N up : ℕ) (nuclei : List (ℝ × Space)) : Particles N where
  mass _ := 1
  potential x := coulomb nuclei x + nuclearRepulsion nuclei
  Allowed := Pauli up

/-- The same particles, with a further condition on their wave function. -/
def Particles.restrict {N : ℕ} (S : Particles N) (P : ((Fin N → Space) → ℝ) → Prop) : Particles N :=
  { S with Allowed := fun ψ => S.Allowed ψ ∧ P ψ }

/-- The same particles, with `V` added to their potential energy. -/
def Particles.perturb {N : ℕ} (S : Particles N) (V : (Fin N → Space) → ℝ) : Particles N :=
  { S with potential := fun x => S.potential x + V x }

/-- The energy levels, by the min-max principle. They are counted from 0, with multiplicity. -/
noncomputable def Particles.level {N : ℕ} (S : Particles N) (k : ℕ) : ℝ :=
  sInf {E | ∃ ψ : Fin (k + 1) → (Fin N → Space) → ℝ, ∀ c : Fin (k + 1) → ℝ, ∑ a, c a ^ 2 = 1 →
    S.IsState (∑ a, c a • ψ a) ∧ S.energy (∑ a, c a • ψ a) ≤ E}

noncomputable def mean {N : ℕ} (f ψ : (Fin N → Space) → ℝ) : ℝ :=
  ∫ x, f x * ψ x ^ 2

/-- The value of `A` in the ground state, or its least value if there are several: the lower limit of
`A ψ` as the energy of `ψ` tends to the lowest. -/
noncomputable def Particles.groundValue {N : ℕ} (S : Particles N) (A : ((Fin N → Space) → ℝ) → ℝ) : ℝ :=
  sSup {a | ∃ ε > 0, ∀ ψ, S.IsState ψ → S.energy ψ ≤ S.groundEnergy + ε → a ≤ A ψ}

noncomputable def gradientEnergy (φ : Space → ℝ) : ℝ :=
  ∫ r, ∑ k, fderiv ℝ φ r (EuclideanSpace.single k 1) ^ 2 / 2

noncomputable def selfRepulsion (ρ : Space → ℝ) : ℝ :=
  (∫ r, ∫ r', ρ r * ρ r' / ‖r - r'‖) / 2

/-- The classical Coulomb energy of the nuclei and of electrons with the density `ρ`. -/
noncomputable def electrostatic (nuclei : List (ℝ × Space)) (ρ : Space → ℝ) : ℝ :=
  nuclearRepulsion nuclei + selfRepulsion ρ - ∫ r, (nuclei.map fun n => n.1 / ‖r - n.2‖).sum * ρ r

def AreOrbitals {n : ℕ} (φ : Fin n → Space → ℝ) : Prop :=
  (∀ i, ContDiff ℝ (⊤ : ℕ∞) (φ i) ∧ HasCompactSupport (φ i)) ∧
    ∀ i j, ∫ r, φ i r * φ j r = if i = j then 1 else 0

/-- The kinetic and exchange energy of the electrons of one spin. -/
noncomputable def oneSpin {n : ℕ} (φ : Fin n → Space → ℝ) : ℝ :=
  (∑ i, gradientEnergy (φ i)) - ∑ i, ∑ j, selfRepulsion (φ i * φ j)

/-- The energy of the Slater determinant with the spin-up orbitals `α` and the spin-down orbitals `β`. -/
noncomputable def hartreeFock {n m : ℕ} (nuclei : List (ℝ × Space)) (α : Fin n → Space → ℝ)
    (β : Fin m → Space → ℝ) : ℝ :=
  oneSpin α + oneSpin β + electrostatic nuclei fun r => (∑ i, α i r ^ 2) + ∑ i, β i r ^ 2

noncomputable def nuclei : List (ℝ × Space) :=
  [(9, !₂[-0.311, -1.01, 2.723]), (6, !₂[0.627, 0.891, 1.19]), (7, !₂[-0.579, 1.065, -1.183]),
   (9, !₂[0.292, -0.851, -2.826]), (1, !₂[0.301, 2.673, 2.194]), (1, !₂[2.647, 0.532, 0.936]),
   (1, !₂[-2.478, 0.745, -1.067])]

noncomputable def quantity : ℝ :=
  sInf {E | ∃ (α : Fin 17 → Space → ℝ) (β : Fin 17 → Space → ℝ),
    AreOrbitals α ∧ AreOrbitals β ∧ E = hartreeFock nuclei α β}

def Claim (bound : ℝ) : Prop :=
  bound ≤ quantity
```

## Numerical facts

These assertions were checked in ball arithmetic. The proof assumes them, as the proposition `Facts` about exact real numbers, with their definitions in the namespace `Numerics`. A body of `...` stands for an array in the certificate.

```python
# Left out here: 66 repetitive lines, which define qm_gauss_derivative, qm_gauss_coefficient, qm_boys_down, qm_hermite_coulomb, qm_expansion, qm_product, qm_overlap, qm_slopes, qm_triple, ZZ, XX.

NR = sum(sum(ZZ(a)*ZZ(a+b+1)/sqrt(sum((XX(a,k)-XX(a+b+1,k))**2 for k in range(3))) for b in range(6-a)) for a in range(7))

def rr(i: Nat) -> Real: ...
def ww(i: Nat, j: Nat) -> Real: ...
def vv(i: Nat, j: Nat) -> Real: ...
def pp(i: Nat, j: Nat, k: Nat) -> Real: ...
def cc(i: Nat, j: Nat, k: Nat) -> Real: ...
def uu(i: Nat, j: Nat, k: Nat, l: Nat) -> Real: ...
@table(1200)
def MM(k: Nat) -> Real:
    return (rr(k+1)**3-rr(k)**3)/3
def LL(k: Nat) -> Real:
    return 1/rr(k)-1/rr(k+1)
def BB(k: Nat) -> Real:
    return ((rr(k+1)**2-rr(k)**2)/2-rr(k)**3*LL(k))/(rr(k+1)**3-rr(k)**3)
def YY(a: Nat, l: Nat, k: Nat) -> Real:
    return vv(a,k)+ww(a,k)*(real(l)*(real(l)+1))/2/rr(k+1)**2
def dl(i: Nat, k: Nat) -> Real:
    return 1 if i == k else 0
def g1(a: Nat, l: Nat, k: Nat) -> Real:
    return cc(a,l,k)/2-cc(a,l,k)**2*(LL(k)-BB(k))/(2*pp(a,l,k))
def g2(a: Nat, l: Nat, k: Nat) -> Real:
    return cc(a,l,k+1)/2-cc(a,l,k+1)**2*BB(k)/(2*pp(a,l,k))
def gs(a: Nat, l: Nat, k: Nat) -> Real:
    return g2(a,l,k)+g1(a,l,k+1) if k < 1199 else 0
def AA(a: Nat, l: Nat, i: Nat, j: Nat) -> Real:
    return ((YY(a,l,i)*MM(i)+gs(a,l,i)+(0 if i == 0 else gs(a,l,i-1))) if i == j else 0)+(-2*gs(a,l,i) if j == i+1 else 0)
assert 0 < rr(0) and rr(0) < 0.0000011
assert all(rr(k) < rr(k+1) for k in range(1200))
assert all(cc(a,l,0) == 0 and cc(a,l,1200) == 0 for a in range(7) for l in range(4))
assert all(0 <= ww(a,k) and 0 < pp(a,l,k) and pp(a,l,k)+2*abs(YY(a,l,k))*MM(k)*LL(k) <= ww(a,k) for a in range(7) for l in range(4) for k in range(1200))
assert all(psd(1200, lambda i,j: AA(t//4,t%4,i,j)+sum((uu(t//4,t%4,s,i)*MM(i))*(uu(t//4,t%4,s,j)*MM(j)) for s in range(4))) for t in range(28))
assert all(uu(a,3,s,k) == 0 for a in range(7) for s in range(4) for k in range(1200))
def cost(a: Nat) -> Real:
    return sum((2*real(l)+1)*sum(sum(uu(a,l,s,k)**2*MM(k) for k in range(1200)) for s in range(4)) for l in range(3))

def TT(i: Nat, j: Nat, k: Nat) -> Nat: ...
def GG(i: Nat, j: Nat, k: Nat) -> Nat: ...
def mx(i: Nat) -> Nat: ...
def jj(i: Nat) -> Nat: ...
def qq(i: Nat, j: Nat) -> Real: ...
def wd(i: Nat) -> Real: ...
def sc(x: Real, y: Real) -> Real:
    return 2*x/sqrt(pi)*boys(0,x**2*y**2)
def Ph(a: Nat, x: Real) -> Real:
    return sum(qq(a,j)*sc(1/sqrt(wd(4)+wd(j)),x) for j in range(4))
def sd(a: Nat,k: Nat) -> Real: ...
def PW(a: Nat,s: Real,x: Real) -> Real:
    return sum(qq(a,j)*sc(1/sqrt(s+wd(j)),x) for j in range(4))-(1/sqrt(2*pi*s)-1/sqrt(2*pi*wd(4)))
JJ = sum(qq(a,i)*sc(1/sqrt(wd(i)+wd(j)),sqrt(sum((XX(a,k)-XX(b,k))**2 for k in range(3))) if a != b else 0)*qq(b,j) for a in range(7) for i in range(4) for b in range(7) for j in range(4))
assert all(0 < wd(j) for j in range(5))
assert all(0 <= qq(a,j) for a in range(7) for j in range(4))
assert all(TT(t,a,j+1) <= TT(t,a,j) for t in range(2) for a in range(7) for j in range(41000))
assert all(GG(a,k,i) == 0 or (0 < i and sqrt(GG(a,k,i)/2000) <= real(i)*0.015-6-XX(a,k)) or (i < 800 and sqrt(GG(a,k,i)/2000) <= XX(a,k)+6-(real(i)+1)*0.015) for a in range(7) for k in range(3) for i in range(801))
assert all(sum(TT(t,a,min(GG(a,0,i)+GG(a,1,j)+GG(a,2,k),41000)) for a in range(7)) <= mx(t) for i in range(801) for j in range(801) for k in range(801) for t in range(2))
assert all(jj(k) <= 41000 and rr(k+1)**2*2000 <= jj(k) and ww(a,k) <= TT(0,a,jj(k))/1000000 and vv(a,k) <= TT(1,a,jj(k))/1000000+PW(a,wd(4)+sd(a,k),rr(k+1))-ZZ(a)/rr(k) for a in range(7) for k in range(1200))
assert all(ZZ(a) <= rr(1200)*(Ph(a,rr(1200))+TT(1,a,41000)/1000000) for a in range(7))
assert mx(0) == 999300
assert all(0 < wd(4)+sd(a,k) and sd(a,k) <= 0 for a in range(7) for k in range(1200))
LB = NR-JJ/2-34/sqrt(2*pi*wd(4))-34*(mx(1)/1000000)-2*sum(cost(a) for a in range(7))
assert -353.171 < show(LB)

def ex(i: Nat) -> Real: ...
def ce(i: Nat, j: Nat) -> Real: ...
def CO(i: Nat, j: Nat) -> Real: ...
def ov(i: Nat, j: Nat, k: Nat) -> Real:
    return qm_overlap(ex(i),ce(i,k),0,ex(j),ce(j,k),0)
@table(128,128)
def SS(i: Nat, j: Nat) -> Real:
    return prod(ov(i,j,k) for k in range(3))
@table(128,128)
def KK(i: Nat, j: Nat) -> Real:
    return prod(qm_product(ex(i),ce(i,k),0,ex(j),ce(j,k),0,0) for k in range(3))
@table(128,128,3)
def PC(i: Nat, j: Nat, k: Nat) -> Real:
    return (ex(i)*ce(i,k)+ex(j)*ce(j,k))/(ex(i)+ex(j))
def KE(i: Nat, j: Nat) -> Real:
    return sum(prod(qm_slopes(ex(i),ce(i,m),0,ex(j),ce(j,m),0) if m == k else ov(i,j,m) for m in range(3)) for k in range(3))
def NA(i: Nat, j: Nat, a: Nat) -> Real:
    return 2*pi/(ex(i)+ex(j))*(KK(i,j)*boys(0,(ex(i)+ex(j))*sum((PC(i,j,k)-XX(a,k))**2 for k in range(3))))
def ER(i: Nat, j: Nat, m: Nat, n: Nat) -> Real:
    return 2*pi**2*sqrt(pi/(ex(i)+ex(j)+(ex(m)+ex(n))))/((ex(i)+ex(j))*(ex(m)+ex(n)))*(KK(i,j)*KK(m,n)*boys(0,(ex(i)+ex(j))*(ex(m)+ex(n))/(ex(i)+ex(j)+(ex(m)+ex(n)))*sum((PC(i,j,k)-PC(m,n,k))**2 for k in range(3))))
@table(17,17)
def GW(i: Nat, j: Nat) -> Real:
    return sum(CO(j,p)*sum(SS(p,q)*CO(i,q) for q in range(128)) for p in range(128))-sum(GW(k,j)*GW(k,i)/GW(k,k) for k in range(i))
@table(17,128)
def GU(i: Nat, p: Nat) -> Real:
    return (CO(i,p)-sum(GW(k,i)/sqrt(GW(k,k))*GU(k,p) for k in range(i)))/sqrt(GW(i,i))
@table(128,128)
def DM(p: Nat, q: Nat) -> Real:
    return sum(GU(i,p)*GU(i,q) for i in range(17))
def D4(p: Nat, q: Nat, r: Nat, s: Nat) -> Real:
    return 4*DM(p,q)*DM(r,s)-2*DM(p,s)*DM(q,r)
def D5(p: Nat, q: Nat, r: Nat, s: Nat) -> Real:
    return D4(p,q,r,s)+(0 if s == r else D4(p,q,s,r))
assert all(0 < ex(i) for i in range(128))
assert all(0 < GW(i,i) for i in range(17))
UB = NR+sum((DM(p,q)+DM(p,q))*(KE(p,q)/2-sum(ZZ(a)*NA(p,q,a) for a in range(7))) for p in range(128) for q in range(128))+sum((D5(p,q,r,s)+(0 if q == p else D5(q,p,r,s)))*ER(p,q,r,s) for p in range(128) for q in range(p+1) for r in range(128) for s in range(r+1))/2
assert show(UB) < -292.771
```

## Proof

Comments that start with `-->` or `/->` are Lean's own output: what is new in the first goal and its hypotheses before the next tactic, apart from very long entries. In them, … is a subterm that hasn't changed since that goal or hypothesis was last shown.

```lean
-- Left out here: 941 repetitive declarations (Config, unit, unitOf, …, ims_form₁).
section
noncomputable section
open QM Numerics Finset
def XP (a:ℕ) : Space := .toLp 2 fun k => XX a k
def VN (y:Space) : ℝ := -∑ a∈range 7, ZZ a*(1/‖y-XP a‖)
@[fun_prop] lemma wVN : Weight VN := by unfold VN; fun_prop
lemma nuc : nuclei=(List.range 7).map fun a=>(ZZ a,XP a) := by
  have this (a) : XP a= !₂[XX a 0,XX a 1,XX a 2] := by ext k; /-> k : Fin 3  ⊢ (XP a).ofLp k = !₂[XX a 0, XX a 1, XX a 2].ofLp k -/ fin_cases k <;> rfl
  norm_num [nuclei,List.range_succ,this,XX,ZZ]
lemma vn (y:Space) : (nuclei.map fun n=>n.1/‖y-n.2‖).sum= -VN y := by
  simp [nuc,VN,List.range_succ,sum_range_succ,div_eq_mul_inv,add_assoc]
lemma dXP (a b) : ‖XP a-XP b‖=√(∑ k∈range 3,(XX a k-XX b k)^2) := by
  simp [EuclideanSpace.norm_eq,XP,Finset.sum_range]
lemma nr : nuclearRepulsion nuclei=NR := by
  simp [nuc,NR,List.range_succ,nuclearRepulsion,dXP,sum_range_succ,add_assoc]
def rep (f g:Space→ℝ) := ∫ x,∫ y,f x*g y/‖x-y‖
def EN (a b:ℕ→Space→ℝ) := form (molecule 34 17 nuclei) (occupy 34 17 a b) (occupy 34 17 a b)
lemma hfEN {a b:ℕ→Space→ℝ} (ha:Orbitals 17 a) (hb:Orbitals 17 b) : hartreeFock nuclei (fun i:Fin 17=>a i) (fun i:Fin 17=>b i)=EN a b := by
  have ta (i:Fin 17) := ha.1 i i.2
  --> ta : ∀ (i : Fin 17), Trial (a ↑i)
  have tb (i:Fin 17) := hb.1 i i.2
  --> tb : ∀ (i : Fin 17), Trial (b ↑i)
  let d : Fin 17⊕Fin 17→Space→ℝ := Sum.elim (fun i x=>a i x*a i x) (fun i x=>b i x*b i x)
  have rd (i) : Rapid (d i) := by
    rcases i with i|i <;> have := ta i <;> have := tb i <;> dsimp [d] <;> fun_prop
  have r := repulsion_sum_sum univ univ (fun _=>1) (fun _=>1) (fun i _=>rd i) (fun i _=>rd i)
  --> r : ∫ (x : Space) (y : Space), ((∑ i, 1 * d i x) * ∑ j, 1 * d j y) / ‖x - y‖ = ∑ i, 1 * ∑ j, 1 * ∫ (x : Space) (y : Space), d i x * d j y / ‖x - y‖
  have v := integral_finsetSum (μ:=volume) univ (f:=fun i x=>VN x*d i x) (fun i _=>by have := rd i; /-> i : Fin 17 ⊕ Fin 17;  x✝ : i ∈ univ;  this : Rapid (d i)  ⊢ Integrable (fun x => VN x * d i x) volume -/ fun_prop)
  --> v : ∫ (a : Space), ∑ i, VN a * d i a = ∑ i, ∫ (a : Space), VN a * d i a
  simp only [←mul_sum] at v
  --> v : ∫ (a : Space), VN a * ∑ i, d i a = ∑ i, ∫ (a : Space), VN a * d i a
  simp only [one_mul,Fintype.sum_sum_type,d,Sum.elim_inl,Sum.elim_inr] at r v
  --> v : ∫ (a_1 : Space), VN a_1 * (∑ a₁, a (↑a₁) a_1 * a (↑a₁) a_1 + ∑ a₂, b (↑a₂) a_1 * b (↑a₂) a_1) = (∑ a₁, ∫ (a_1 : Space), VN a_1 * (a (↑a₁) a_1 * a (↑a₁) a_1)) + ∑ a₂, ∫ (a : Space), VN a * (b (↑a₂) a * b (↑a₂) a)
  rw [EN,(elements_molecule 34 17 nuclei).single ha hb rfl]
  simp only [hartreeFock,oneSpin,electrostatic,selfRepulsion,vn,neg_neg,Finset.sum_range,fun i=>form₁_self wVN (ta i),fun i=>form₁_self wVN (tb i),gradientEnergy,gradSq,←sum_div,integral_div,pow_two,r,neg_mul,integral_neg,v,Pi.mul_apply,sum_add_distrib,sum_sub_distrib]
  have s (a:ℕ→Space→ℝ) : (∑ i:Fin 17,∑ j:Fin 17,∫ x,∫ y,a i x*a j x*(a j y*a i y)/‖x-y‖)=∑ i:Fin 17,∑ j:Fin 17,∫ x,∫ y,a i x*a j x*(a i y*a j y)/‖x-y‖ := by
    refine sum_congr rfl fun i _=>sum_congr rfl fun j _=>?_
    --> i : Fin 17;  x✝¹ : i ∈ univ;  j : Fin 17;  x✝ : j ∈ univ
    --> ⊢ ∫ (x : Space) (y : Space), a (↑i) x * a (↑j) x * (a (↑j) y * a (↑i) y) / ‖x - y‖ = ∫ (x : Space) (y : Space), a (↑i) x * a (↑j) x * (a (↑i) y * a (↑j) y) / ‖x - y‖
    congr 1;ext x;congr 1;ext y;/-> x y : Space  ⊢ a (↑i) x * a (↑j) x * (a (↑j) y * a (↑i) y) / ‖x - y‖ = a (↑i) x * a (↑j) x * (a (↑i) y * a (↑j) y) / ‖x - y‖ -/ ring
  rw [s a,s b];simp only [pd,unit];ring
end
end

-- Module C
section
noncomputable section
open QM Numerics Finset
lemma ftc {a b:ℝ} (h:a≤b) {F f g:ℝ→ℝ} (c:Continuous g) (d:∀ x∈Set.Icc a b,HasDerivAt F (f x) x) (l:∀ x∈Set.Icc a b,f x≤g x) : F b-F a≤∫ x in a..b,g x :=
  intervalIntegral.sub_le_integral_of_hasDeriv_right_of_le h (fun x hx=>(d x hx).continuousAt.continuousWithinAt) (fun x hx=>(d x (Set.Ioo_subset_Icc_self hx)).hasDerivWithinAt) c.integrableOn_Icc fun x hx=>l x (Set.Ioo_subset_Icc_self hx)
lemma flux {R:ℝ→ℝ} (T:Test R) {a b:ℝ} (ha:0<a) (h:a<b) (s t:ℝ) :
    2*(t*R b-s*R a-(t-s)*((∫ r in a..b,r^2*R r)/((b^3-a^3)/3)))-s^2*(1/a-1/b)-(t^2-s^2)*(((b^2-a^2)/2-a^3*(1/a-1/b))/(b^3-a^3))≤∫ r in a..b,r^2*deriv R r^2 := by
  have c := T.1.continuous
  --> c : Continuous R
  have c' := T.1.continuous_deriv (by simp)
  --> c' : Continuous (deriv R)
  have hb := ha.trans h
  --> hb : 0 < b
  have D : 0<b^3-a^3 := sub_pos.2 (by gcongr)
  let u (r:ℝ) := (r^3-a^3)/(b^3-a^3)
  have := ftc h.le (F:=fun r=>2*((s+(t-s)*u r)*R r)+s^2*r⁻¹-(t^2-s^2)*((r^2/2+a^3*r⁻¹)/(b^3-a^3)))
    (f:=fun r=>(2*(s+(t-s)*u r)*deriv R r*r^2-(s^2+(t^2-s^2)*u r))/r^2+6*(t-s)/(b^3-a^3)*(r^2*R r))
    (g:=fun r=>r^2*deriv R r^2+6*(t-s)/(b^3-a^3)*(r^2*R r)) (by fun_prop) (fun r hr=>by
      --> r : ℝ;  hr : r ∈ Set.Icc a b
      --> ⊢ HasDerivAt (fun r => 2 * ((s + (t - s) * u r) * R r) + s ^ 2 * r⁻¹ - (t ^ 2 - s ^ 2) * ((r ^ 2 / 2 + a ^ 3 * r⁻¹) / (b ^ 3 - a ^ 3))) ((2 * (s + (t - s) * u r) * deriv R r * r ^ 2 - (s ^ 2 + (t ^ 2 - s ^ 2) * u r)) / r ^ 2 + 6 * (t - s) / (b ^ 3 - a ^ 3) * (r ^ 2 * R r)) r
      have p := (ha.trans_le hr.1).ne'
      --> p : r ≠ 0
      have i := hasDerivAt_inv p
      --> i : HasDerivAt (fun y => y⁻¹) (-(r ^ 2)⁻¹) r
      have d := ((((hasDerivAt_pow 3 r).sub_const (a^3)).div_const (b^3-a^3)).const_mul (t-s)).const_add s
      --> d : HasDerivAt (fun x => s + (t - s) * ((x ^ 3 - a ^ 3) / (b ^ 3 - a ^ 3))) ((t - s) * (↑3 * r ^ (3 - 1) / (b ^ 3 - a ^ 3))) r
      refine ((((d.mul (T.1.differentiable (by simp) r).hasDerivAt).const_mul 2).add (i.const_mul (s^2))).sub (((((hasDerivAt_pow 2 r).div_const 2).add (i.const_mul (a^3))).div_const (b^3-a^3)).const_mul (t^2-s^2))).congr_deriv ?_
      --> ⊢ 2 * ((t - s) * (↑3 * r ^ (3 - 1) / (b ^ 3 - a ^ 3)) * R r + (s + (t - s) * ((r ^ 3 - a ^ 3) / (b ^ 3 - a ^ 3))) * deriv R r) + s ^ 2 * -(r ^ 2)⁻¹ - (t ^ 2 - s ^ 2) * ((↑2 * r ^ (2 - 1) / 2 + a ^ 3 * -(r ^ 2)⁻¹) / (b ^ 3 - a ^ 3)) = … + …
      norm_num [u];field_simp;ring) (fun r hr=>by
      --> r : ℝ;  hr : r ∈ Set.Icc a b
      --> ⊢ (2 * (s + (t - s) * u r) * deriv R r * r ^ 2 - (s ^ 2 + (t ^ 2 - s ^ 2) * u r)) / r ^ 2 + 6 * (t - s) / (b ^ 3 - a ^ 3) * (r ^ 2 * R r) ≤ r ^ 2 * deriv R r ^ 2 + 6 * (t - s) / (b ^ 3 - a ^ 3) * (r ^ 2 * R r)
      have p := ha.trans_le hr.1
      --> p : 0 < r
      have u0 : 0≤u r := div_nonneg (sub_nonneg.2 (by gcongr;exact hr.1)) D.le
      have u1 : u r≤1 := (div_le_one D).2 (by gcongr;/-> ⊢ r ≤ b -/ exact hr.2)
      rw [add_le_add_iff_right,div_le_iff₀ (by positivity)]
      --> ⊢ 2 * (s + (t - s) * u r) * deriv R r * r ^ 2 - (s ^ 2 + (t ^ 2 - s ^ 2) * u r) ≤ r ^ 2 * deriv R r ^ 2 * r ^ 2
      linarith [sq_nonneg (r^2*deriv R r-(s+(t-s)*u r)),mul_nonneg (mul_nonneg u0 (sub_nonneg.2 u1)) (sq_nonneg (t-s))])
  --> this : 2 * ((s + (t - s) * u b) * R b) + s ^ 2 * b⁻¹ - (t ^ 2 - s ^ 2) * ((b ^ 2 / 2 + a ^ 3 * b⁻¹) / (b ^ 3 - a ^ 3)) - (2 * ((s + (t - s) * u a) * R a) + s ^ 2 * a⁻¹ - (t ^ 2 - s ^ 2) * ((a ^ 2 / 2 + a ^ 3 * a⁻¹) / (b ^ 3 - a ^ 3))) ≤ ∫ (x : ℝ) in a..b, x ^ 2 * deriv R x ^ 2 + 6 * (t - s) / (b ^ 3 - a ^ 3) * (x ^ 2 * R x)
  rw [intervalIntegral.integral_add (Continuous.intervalIntegrable (by fun_prop) _ _) (Continuous.intervalIntegrable (by fun_prop) _ _),intervalIntegral.integral_const_mul,←sub_le_iff_le_add] at this
  --> this : … - 6 * (t - s) / (b ^ 3 - a ^ 3) * ∫ (x : ℝ) in a..b, x ^ 2 * R x ≤ ∫ (x : ℝ) in a..b, x ^ 2 * deriv R x ^ 2
  refine le_trans (le_of_eq ?_) this
  --> ⊢ … = 2 * ((s + (t - s) * u b) * R b) + s ^ 2 * b⁻¹ - (t ^ 2 - s ^ 2) * ((b ^ 2 / 2 + a ^ 3 * b⁻¹) / (b ^ 3 - a ^ 3)) - (2 * ((s + (t - s) * u a) * R a) + s ^ 2 * a⁻¹ - (t ^ 2 - s ^ 2) * ((a ^ 2 / 2 + a ^ 3 * a⁻¹) / (b ^ 3 - a ^ 3))) - 6 * (t - s) / (b ^ 3 - a ^ 3) * ∫ (x : ℝ) in a..b, x ^ 2 * R x
  simp only [u];field_simp;ring
lemma osc {R:ℝ→ℝ} (T:Test R) {a b x y:ℝ} (ha:0<a) (h:a<b) (hx:x∈Set.Icc a b) (hy:y∈Set.Icc a b) : (R y-R x)^2≤(1/a-1/b)*∫ r in a..b,r^2*deriv R r^2 := by
  wlog l:x≤y generalizing x y
  --> this : ∀ {x y : ℝ}, x ∈ Set.Icc a b → y ∈ Set.Icc a b → x ≤ y → (R y - R x) ^ 2 ≤ (1 / a - 1 / b) * ∫ (r : ℝ) in a..b, r ^ 2 * deriv R r ^ 2
  --> l : ¬x ≤ y
  · linarith [this hy hx (by linarith)]
  --> l : x ≤ y
  have L : 0<1/a-1/b := sub_pos.2 (by gcongr)
  have c' := T.1.continuous_deriv (by simp)
  --> c' : Continuous (deriv R)
  have m := intervalIntegral.integral_mono_interval (μ:=volume) (f:=fun r=>r^2*deriv R r^2) hx.1 l hy.2 (.of_forall fun r=>by dsimp;positivity) (Continuous.intervalIntegrable (by fun_prop) _ _)
  --> m : ∫ (x : ℝ) in x..y, x ^ 2 * deriv R x ^ 2 ≤ ∫ (x : ℝ) in a..b, x ^ 2 * deriv R x ^ 2
  rcases l.eq_or_lt with rfl|l
  --> hy : x ∈ Set.Icc a b;  l : x ≤ x
  --> m : ∫ (x : ℝ) in x..x, x ^ 2 * deriv R x ^ 2 ≤ ∫ (x : ℝ) in a..b, x ^ 2 * deriv R x ^ 2
  --> ⊢ (R x - R x) ^ 2 ≤ (1 / a - 1 / b) * ∫ (r : ℝ) in a..b, r ^ 2 * deriv R r ^ 2
  · simpa using mul_le_mul_of_nonneg_left m L.le
  --> l : x < y
  obtain ⟨s,e⟩ : ∃ s,R y-R x=s*(1/a-1/b) := ⟨_,(div_mul_cancel₀ _ L.ne').symm⟩
  have f := (flux T (ha.trans_le hx.1) l s s).trans m
  --> f : 2 * (s * R y - s * R x - (s - s) * ((∫ (r : ℝ) in x..y, r ^ 2 * R r) / ((y ^ 3 - x ^ 3) / 3))) - s ^ 2 * (1 / x - 1 / y) - (s ^ 2 - s ^ 2) * (((y ^ 2 - x ^ 2) / 2 - x ^ 3 * (1 / x - 1 / y)) / (y ^ 3 - x ^ 3)) ≤ ∫ (x : ℝ) in a..b, x ^ 2 * deriv R x ^ 2
  have k := sub_le_sub (one_div_le_one_div_of_le ha hx.1) (one_div_le_one_div_of_le (ha.trans_le hy.1) hy.2)
  --> k : 1 / x - 1 / y ≤ 1 / a - 1 / b
  have : s^2*(1/a-1/b)≤∫ r in a..b,r^2*deriv R r^2 := by linear_combination f+s^2*k-2*s*e
  rw [e];/-> ⊢ (s * (1 / a - 1 / b)) ^ 2 ≤ (1 / a - 1 / b) * ∫ (r : ℝ) in a..b, r ^ 2 * deriv R r ^ 2 -/ linarith [mul_le_mul_of_nonneg_left this L.le]
lemma cell {R:ℝ→ℝ} (T:Test R) {a b w v l p M L B Y m:ℝ} (ha:0<a) (h:a<b) (hw:0≤w) (hl:0≤l) (hp:0<p)
    (eM:M=(b^3-a^3)/3) (eL:L=1/a-1/b) (eB:B=((b^2-a^2)/2-a^3*L)/(b^3-a^3)) (eY:Y=v+w*l/2/b^2) (em:m=(∫ r in a..b,r^2*R r)/M) (H:p+2*|Y| *M*L≤w) (s t:ℝ) :
    t*R b-s*R a-(t-s)*m-(s^2*(L-B)+t^2*B)/(2*p)+Y*M*m^2≤∫ r in a..b,w*((r^2*deriv R r^2+l*R r^2)/2)+r^2*v*R r^2 := by
  have c := T.1.continuous
  --> c : Continuous R
  have c' := T.1.continuous_deriv (by simp)
  --> c' : Continuous (deriv R)
  have hb := ha.trans h
  --> hb : 0 < b
  have M0 : 0<M := by rw [eM];/-> ⊢ 0 < (b ^ 3 - a ^ 3) / 3 -/ exact div_pos (sub_pos.2 (by gcongr)) three_pos
  have f := flux T ha h (s/p) (t/p)
  --> f : 2 * (t / p * R b - s / p * R a - (t / p - s / p) * ((∫ (r : ℝ) in a..b, r ^ 2 * R r) / ((b ^ 3 - a ^ 3) / 3))) - (s / p) ^ 2 * (1 / a - 1 / b) - ((t / p) ^ 2 - (s / p) ^ 2) * (((b ^ 2 - a ^ 2) / 2 - a ^ 3 * (1 / a - 1 / b)) / (b ^ 3 - a ^ 3)) ≤ ∫ (r : ℝ) in a..b, r ^ 2 * deriv R r ^ 2
  rw [←eM,←eL,←eB,←em] at f
  --> f : 2 * (t / p * R b - s / p * R a - (t / p - s / p) * m) - (s / p) ^ 2 * L - ((t / p) ^ 2 - (s / p) ^ 2) * B ≤ …
  set K := ∫ r in a..b,r^2*deriv R r^2 with eK
  have K0 : 0≤K := intervalIntegral.integral_nonneg h.le fun _ _=>by positivity
  set N := ∫ r in a..b,r^2*R r^2 with eN
  have i1 : ∫ r in a..b,r^2*R r=m*M := by rw [em];/-> ⊢ ∫ (r : ℝ) in a..b, r ^ 2 * R r = (∫ (r : ℝ) in a..b, r ^ 2 * R r) / M * M -/ field_simp
  have i0 : ∫ r in a..b,r^2=M := by norm_num [eM]
  have mo (f g:ℝ→ℝ) (cf:Continuous f) (cg:Continuous g) := intervalIntegral.integral_mono_on (μ:=volume) h.le (cf.intervalIntegrable _ _) (cg.intervalIntegrable _ _)
  --> mo : ∀ (f g : ℝ → ℝ), Continuous f → Continuous g → (∀ x ∈ Set.Icc a b, f x ≤ g x) → ∫ (u : ℝ) in a..b, f u ≤ ∫ (u : ℝ) in a..b, g u
  have A := mo (fun r=>2*m*(r^2*R r)) (fun r=>r^2*R r^2+m^2*r^2) (by fun_prop) (by fun_prop) fun r _=>by linarith [sq_nonneg (r*(R r-m))]
  --> A : ∫ (u : ℝ) in a..b, 2 * m * (u ^ 2 * R u) ≤ ∫ (u : ℝ) in a..b, u ^ 2 * R u ^ 2 + m ^ 2 * u ^ 2
  have C := mo (fun r=>r^2*R r^2) (fun r=>2*R a*(r^2*R r)+(L*K-R a^2)*r^2) (by fun_prop) (by fun_prop) fun r hr=>by
    --> r : ℝ;  hr : r ∈ Set.Icc a b  ⊢ r ^ 2 * R r ^ 2 ≤ 2 * R a * (r ^ 2 * R r) + (L * K - R a ^ 2) * r ^ 2
    have := osc T ha h ⟨le_rfl,h.le⟩ hr
    --> this : (R r - R a) ^ 2 ≤ (1 / a - 1 / b) * ∫ (r : ℝ) in a..b, r ^ 2 * deriv R r ^ 2
    rw [←eL,←eK] at this
    --> this : (R r - R a) ^ 2 ≤ L * K
    linear_combination r^2*this
  --> C : ∫ (u : ℝ) in a..b, u ^ 2 * R u ^ 2 ≤ ∫ (u : ℝ) in a..b, 2 * R a * (u ^ 2 * R u) + (L * K - R a ^ 2) * u ^ 2
  refine le_trans ?_ (mo (fun r=>w/2*(r^2*deriv R r^2)+Y*(r^2*R r^2)) _ (by fun_prop) (by fun_prop) fun r hr=>by
    --> r : ℝ;  hr : r ∈ Set.Icc a b  ⊢ w / 2 * (r ^ 2 * deriv R r ^ 2) + Y * (r ^ 2 * R r ^ 2) ≤ …
    have : r^2/b^2≤1 := (div_le_one (by positivity)).2 (pow_le_pow_left₀ (ha.le.trans hr.1) hr.2 2)
    rw [eY];/-> ⊢ w / 2 * (r ^ 2 * deriv R r ^ 2) + (v + w * l / 2 / b ^ 2) * (r ^ 2 * R r ^ 2) ≤ … -/ linear_combination (w*l/2*R r^2)*this)
  --> ⊢ … ≤ ∫ (u : ℝ) in a..b, w / 2 * (u ^ 2 * deriv R u ^ 2) + Y * (u ^ 2 * R u ^ 2)
  rw [intervalIntegral.integral_add (Continuous.intervalIntegrable (by fun_prop) _ _) (Continuous.intervalIntegrable (by fun_prop) _ _)] at A C ⊢
  --> A : … ≤ (∫ (x : ℝ) in a..b, x ^ 2 * R x ^ 2) + ∫ (x : ℝ) in a..b, m ^ 2 * x ^ 2
  --> C : ∫ (u : ℝ) in a..b, u ^ 2 * R u ^ 2 ≤ (∫ (x : ℝ) in a..b, 2 * R a * (x ^ 2 * R x)) + ∫ (x : ℝ) in a..b, (L * K - R a ^ 2) * x ^ 2
  --> ⊢ … ≤ (∫ (x : ℝ) in a..b, w / 2 * (x ^ 2 * deriv R x ^ 2)) + ∫ (x : ℝ) in a..b, Y * (x ^ 2 * R x ^ 2)
  simp only [intervalIntegral.integral_const_mul,i0,i1,←eN,←eK] at A C ⊢
  --> A : 2 * m * (m * M) ≤ N + m ^ 2 * M;  C : N ≤ 2 * R a * (m * M) + (L * K - R a ^ 2) * M
  --> ⊢ t * R b - s * R a - (t - s) * m - (s ^ 2 * (L - B) + t ^ 2 * B) / (2 * p) + Y * M * m ^ 2 ≤ w / 2 * K + Y * N
  have A' : 0≤N-M*m^2 := by linarith
  have C' : N-M*m^2≤M*L*K := by linarith [mul_nonneg M0.le (sq_nonneg (m-R a))]
  have f' : t*R b-s*R a-(t-s)*m-(s^2*(L-B)+t^2*B)/(2*p)≤p/2*K := by
    refine le_trans (le_of_eq ?_) (mul_le_mul_of_nonneg_left f (by positivity));field_simp;/-> ⊢ (t * R b - s * R a - (t - s) * m) * 2 * p - (s ^ 2 * (L - B) + t ^ 2 * B) = (t * R b - s * R a - (t - s) * m) * 2 * p - s ^ 2 * L - B * (t ^ 2 - s ^ 2) -/ ring
  linarith [mul_le_mul_of_nonneg_left H K0,mul_le_mul_of_nonneg_left C' (abs_nonneg Y),mul_le_mul_of_nonneg_left (neg_abs_le Y) A']
end
end

-- Module R
def R.Facts : Prop :=
  (((0 : ℝ) < (Numerics.«rr» (0 : ℕ))) ∧ ((Numerics.«rr» (0 : ℕ)) < (0.0000011 : ℝ))) ∧
  (∀ «k» : ℕ, «k» < (1200 : ℕ) → ((Numerics.«rr» «k») < (Numerics.«rr» («k» + (1 : ℕ))))) ∧
  (∀ «a» : ℕ, «a» < (7 : ℕ) → (∀ «l» : ℕ, «l» < (4 : ℕ) → (((Numerics.«cc» «a» «l» (0 : ℕ)) = (0 … (the rest restates the numerics in Lean)
section
noncomputable section
open QM Numerics Finset
def Ce (k:ℕ) := Set.Ioc (rr k) (rr (k+1))
def st (u:ℕ→ℝ) (r:ℝ) := ∑ k∈range 1200,(Ce k).indicator (fun _=>u k) r
@[fun_prop] lemma mst (u) : Measurable (st u) := Finset.measurable_sum _ fun _ _=>measurable_const.indicator measurableSet_Ioc
lemma bst (u r) : |st u r|≤∑ k∈range 1200,|u k| := (abs_sum_le_sum_abs _ _).trans (sum_le_sum fun k _=>by by_cases h:r∈Ce k <;> simp [h])
lemma ice (k) {g:ℝ→ℝ} (c:Continuous g) : Integrable ((Ce k).indicator g) := c.integrableOn_Ioc.integrable_indicator measurableSet_Ioc
lemma stm (u) (g:ℝ→ℝ) (r) : st u r*g r=∑ k∈range 1200,(Ce k).indicator (fun r=>u k*g r) r := by
  simp only [st,sum_mul,Set.indicator_mul_left]
lemma ist (u) {g:ℝ→ℝ} (c:Continuous g) : Integrable fun r=>st u r*g r := by
  simp only [stm u g];/-> ⊢ Integrable (fun r => ∑ k ∈ range 1200, (Ce k).indicator (fun r => u k * g r) r) volume -/ exact integrable_finsetSum _ fun k _=>ice k (by fun_prop)
variable (h:R.Facts)
include h
lemma rmono {i j} (l:i≤j) (b:j≤1200) : rr i≤rr j := by
  induction j,l using Nat.le_induction with
  --> b : i ≤ 1200  ⊢ rr i ≤ rr i
  | base => rfl
  --> ih : j ≤ 1200 → rr i ≤ rr j;  b : j + 1 ≤ 1200  ⊢ rr i ≤ rr (j + 1)
  | succ j _ ih => exact (ih (by omega)).trans (h.2.1 j b).le
lemma rpos {k} (b:k≤1200) : 0<rr k := h.1.1.trans_le (rmono h k.zero_le b)
lemma stc (r) : ((r≤rr 0∨rr 1200 < r)∧∀ u,st u r=0)∨∃ k<1200,r∈Ce k∧∀ u,st u r=u k := by
  by_cases e:∃ k<1200,r∈Ce k
  --> e : ∃ k < 1200, r ∈ Ce k
  · obtain ⟨k,b,m⟩ := e
    --> k : ℕ;  b : k < 1200;  m : r ∈ Ce k
    refine .inr ⟨k,b,m,fun u=>?_⟩
    --> u : ℕ → ℝ
    rw [st,sum_eq_single_of_mem k (mem_range.2 b),Set.indicator_of_mem m]
    --> ⊢ ∀ b ∈ range 1200, b ≠ k → (Ce b).indicator (fun x => u b) r = 0
    refine fun j hj n=>Set.indicator_of_notMem (fun z=>?_) _
    --> j : ℕ;  hj : j ∈ range 1200;  n : j ≠ k;  z : r ∈ Ce j  ⊢ False
    rcases n.lt_or_gt with l|l
    --> l : j < k
    · linarith [rmono h (i:=j+1) l b.le,m.1,z.2]
    --> l : k < j
    · linarith [rmono h (i:=k+1) l (mem_range.1 hj).le,m.2,z.1]
  --> e : ¬∃ k < 1200, r ∈ Ce k
  refine .inl ⟨?_,fun u=>sum_eq_zero fun k b=>Set.indicator_of_notMem (fun m=>e ⟨k,mem_range.1 b,m⟩) _⟩
  --> ⊢ r ≤ rr 0 ∨ rr 1200 < r
  refine (le_or_gt _ _).imp id fun z=>?_
  --> z : rr 0 < r  ⊢ rr 1200 < r
  have this (k) : k≤1200→(rr k < r) := by
    induction k with
    --> ⊢ 0 ≤ 1200 → rr 0 < r
    | zero => exact fun _=>z
    --> ih : k ≤ 1200 → rr k < r  ⊢ k + 1 ≤ 1200 → rr (k + 1) < r
    | succ k ih => exact fun b=>not_le.1 fun l=>e ⟨k,b,ih (by omega),l⟩
  exact this _ le_rfl
lemma sti (u) {g:ℝ→ℝ} (c:Continuous g) : ∫ r in Set.Ioi 0,st u r*g r=∑ k∈range 1200,u k*∫ r in rr k..rr (k+1),g r := by
  simp only [stm u g]
  --> ⊢ ∫ (r : ℝ) in Set.Ioi 0, ∑ k ∈ range 1200, (Ce k).indicator (fun r => u k * g r) r = …
  rw [integral_finsetSum _ fun k _=>(ice k (by fun_prop)).restrict]
  --> ⊢ ∑ i ∈ range 1200, ∫ (a : ℝ) in Set.Ioi 0, (Ce i).indicator (fun r => u i * g r) a = …
  refine sum_congr rfl fun k b=>?_
  --> k : ℕ;  b : k ∈ range 1200
  --> ⊢ ∫ (a : ℝ) in Set.Ioi 0, (Ce k).indicator (fun r => u k * g r) a = u k * ∫ (r : ℝ) in rr k..rr (k + 1), g r
  rw [mem_range] at b
  --> b : k < 1200
  rw [Ce,setIntegral_indicator measurableSet_Ioc,Set.inter_eq_right.2 (show Set.Ioc (rr k) (rr (k+1))⊆Set.Ioi 0 from fun r m=>(rpos h b.le).trans m.1),integral_const_mul,intervalIntegral.integral_of_le (h.2.1 k b).le]
lemma rad {a l} (ha:a<7) (hl:l<4) {f:ℝ→ℝ} (T:Test f) : -∑ s∈range 4,(∫ r in Set.Ioi 0,st (uu a l s) r*(r^2*f r))^2≤radialEnergy (st (ww a)) (st (vv a)) l f := by
  have c := T.1.continuous
  --> c : Continuous f
  have c' := T.1.continuous_deriv (by simp)
  --> c' : Continuous (deriv f)
  have ⟨_,lt,z,p,q,_⟩ := h
  --> left✝ : 0 < rr 0 ∧ rr 0 < 11e-7;  lt : ∀ k < 1200, rr k < rr (k + 1)
  --> z : ∀ a < 7, ∀ l < 4, cc a l 0 = 0 ∧ cc a l 1200 = 0
  --> p : ∀ a < 7, ∀ l < 4, ∀ k < 1200, 0 ≤ ww a k ∧ 0 < pp a l k ∧ pp a l k + 2 * |YY a l k| * MM k * LL k ≤ ww a k
  --> q : ∀ t < 28, psd 1200 fun i j => AA (t / 4) (t % 4) i j + ∑ s ∈ range 4, uu (t / 4) (t % 4) s i * MM i * (uu (t / 4) (t % 4) s j * MM j)
  --> right✝ : (∀ a < 7, ∀ s < 4, ∀ k < 1200, uu a 3 s k = 0) ∧ True
  let m (k) := (∫ r in rr k..rr (k+1),r^2*f r)/MM k
  let E (k) := ∫ r in rr k..rr (k+1),ww a k*((r^2*deriv f r^2+l*(l+1)*f r^2)/2)+r^2*vv a k*f r^2
  have e : radialEnergy (st (ww a)) (st (vv a)) l f=∑ k∈range 1200,E k := by
    have this (r v:ℝ) : r^2*v*f r^2=v*(r^2*f r^2) := by ring
    simp only [radialEnergy,E,this]
    --> ⊢ ∫ (r : ℝ) in Set.Ioi 0, st (ww a) r * ((r ^ 2 * deriv f r ^ 2 + ↑l * (↑l + 1) * f r ^ 2) / 2) + st (vv a) r * (r ^ 2 * f r ^ 2) = ∑ x ∈ range 1200, ∫ (r : ℝ) in rr x..rr (x + 1), ww a x * ((r ^ 2 * deriv f r ^ 2 + ↑l * (↑l + 1) * f r ^ 2) / 2) + vv a x * (r ^ 2 * f r ^ 2)
    rw [integral_add (ist _ (by fun_prop)).restrict (ist _ (by fun_prop)).restrict,sti h _ (by fun_prop),sti h _ (by fun_prop),←sum_add_distrib]
    --> ⊢ ∑ x ∈ range 1200, ((ww a x * ∫ (r : ℝ) in rr x..rr (x + 1), … / 2) + vv a x * ∫ (r : ℝ) in rr x..rr (x + 1), r ^ 2 * f r ^ 2) = …
    refine sum_congr rfl fun k _=>?_
    --> k : ℕ;  x✝ : k ∈ range 1200
    --> ⊢ (ww a k * ∫ (r : ℝ) in rr k..rr (k + 1), …) + vv a k * ∫ (r : ℝ) in rr k..rr (k + 1), r ^ 2 * f r ^ 2 = ∫ (r : ℝ) in rr k..rr (k + 1), ww a k * … + vv a k * (r ^ 2 * f r ^ 2)
    symm
    --> ⊢ … = (ww a k * ∫ (r : ℝ) in rr k..rr (k + 1), (r ^ 2 * deriv f r ^ 2 + ↑l * (↑l + 1) * f r ^ 2) / 2) + vv a k * ∫ (r : ℝ) in rr k..rr (k + 1), r ^ 2 * f r ^ 2
    rw [intervalIntegral.integral_add (Continuous.intervalIntegrable (by fun_prop) _ _) (Continuous.intervalIntegrable (by fun_prop) _ _)]
    --> ⊢ (∫ (x : ℝ) in rr k..rr (k + 1), ww a k * ((x ^ 2 * deriv f x ^ 2 + ↑l * (↑l + 1) * f x ^ 2) / 2)) + ∫ (x : ℝ) in rr k..rr (k + 1), vv a k * (x ^ 2 * f x ^ 2) = …
    simp only [intervalIntegral.integral_const_mul]
  have C (k) (b:k<1200) : _≤E k := cell T (M:=MM k) (L:=LL k) (B:=BB k) (Y:=YY a l k) (m:=m k) (rpos h b.le) (lt k b) (p a ha l hl k b).1 (by positivity) (p a ha l hl k b).2.1 rfl rfl rfl rfl rfl (p a ha l hl k b).2.2 (cc a l k*(m k-m (k-1))) (cc a l (k+1)*(m (k+1)-m k))
  --> C : ∀ k < 1200, cc a l (k + 1) * (m (k + 1) - m k) * f (rr (k + 1)) - cc a l k * (m k - m (k - 1)) * f (rr k) - (cc a l (k + 1) * (m (k + 1) - m k) - cc a l k * (m k - m (k - 1))) * m k - ((cc a l k * (m k - m (k - 1))) ^ 2 * (LL k - BB k) + (cc a l (k + 1) * (m (k + 1) - m k)) ^ 2 * BB k) / (2 * pp a l k) + YY a l k * MM k * m k ^ 2 ≤ E k
  let D (i) := (YY a l i*MM i+gs a l i+if i=0 then 0 else gs a l (i-1))*m i^2-2*gs a l i*m i*m (i+1)
  have I (k) (b:k<1200) : ∑ i∈range (k+1),D i+gs a l k*(m (k+1)^2-(m (k+1)-m k)^2)+g2 a l k*(m (k+1)-m k)^2+cc a l (k+1)*(m (k+1)-m k)*(f (rr (k+1))-(m k+m (k+1))/2)≤∑ i∈range (k+1),E i := by
    induction k with
    | zero =>
      --> b : 0 < 1200
      --> ⊢ ∑ i ∈ range (0 + 1), D i + gs a l 0 * (m (0 + 1) ^ 2 - (m (0 + 1) - m 0) ^ 2) + g2 a l 0 * (m (0 + 1) - m 0) ^ 2 + cc a l (0 + 1) * (m (0 + 1) - m 0) * (f (rr (0 + 1)) - (m 0 + m (0 + 1)) / 2) ≤ ∑ i ∈ range (0 + 1), E i
      have := C 0 b
      --> this : cc a l (0 + 1) * (m (0 + 1) - m 0) * f (rr (0 + 1)) - cc a l 0 * (m 0 - m (0 - 1)) * f (rr 0) - (cc a l (0 + 1) * (m (0 + 1) - m 0) - cc a l 0 * (m 0 - m (0 - 1))) * m 0 - ((cc a l 0 * (m 0 - m (0 - 1))) ^ 2 * (LL 0 - BB 0) + (cc a l (0 + 1) * (m (0 + 1) - m 0)) ^ 2 * BB 0) / (2 * pp a l 0) + YY a l 0 * MM 0 * m 0 ^ 2 ≤ E 0
      simp only [(z a ha l hl).1,zero_add,sum_range_one,D,if_true,g2] at this ⊢
      --> this : cc a l 1 * (m 1 - m 0) * f (rr 1) - 0 * (m 0 - m (0 - 1)) * f (rr 0) - (cc a l 1 * (m 1 - m 0) - 0 * (m 0 - m (0 - 1))) * m 0 - ((0 * (m 0 - m (0 - 1))) ^ 2 * (LL 0 - BB 0) + (cc a l 1 * (m 1 - m 0)) ^ 2 * BB 0) / (2 * pp a l 0) + YY a l 0 * MM 0 * m 0 ^ 2 ≤ E 0
      --> ⊢ (YY a l 0 * MM 0 + gs a l 0 + 0) * m 0 ^ 2 - 2 * gs a l 0 * m 0 * m 1 + gs a l 0 * (m 1 ^ 2 - (m 1 - m 0) ^ 2) + (cc a l 1 / 2 - cc a l 1 ^ 2 * BB 0 / (2 * pp a l 0)) * (m 1 - m 0) ^ 2 + cc a l 1 * (m 1 - m 0) * (f (rr 1) - (m 0 + m 1) / 2) ≤ E 0
      linear_combination this
    | succ k ih =>
      --> ih : k < 1200 → ∑ i ∈ range (k + 1), D i + gs a l k * (m (k + 1) ^ 2 - (m (k + 1) - m k) ^ 2) + g2 a l k * (m (k + 1) - m k) ^ 2 + cc a l (k + 1) * (m (k + 1) - m k) * (f (rr (k + 1)) - (m k + m (k + 1)) / 2) ≤ ∑ i ∈ range (k + 1), E i
      --> b : k + 1 < 1200
      --> ⊢ ∑ i ∈ range (k + 1 + 1), D i + gs a l (k + 1) * (m (k + 1 + 1) ^ 2 - (m (k + 1 + 1) - m (k + 1)) ^ 2) + g2 a l (k + 1) * (m (k + 1 + 1) - m (k + 1)) ^ 2 + cc a l (k + 1 + 1) * (m (k + 1 + 1) - m (k + 1)) * (f (rr (k + 1 + 1)) - (m (k + 1) + m (k + 1 + 1)) / 2) ≤ ∑ i ∈ range (k + 1 + 1), E i
      have i := ih (by omega)
      --> i : ∑ i ∈ range (k + 1), D i + gs a l k * (m (k + 1) ^ 2 - (m (k + 1) - m k) ^ 2) + g2 a l k * (m (k + 1) - m k) ^ 2 + cc a l (k + 1) * (m (k + 1) - m k) * (f (rr (k + 1)) - (m k + m (k + 1)) / 2) ≤ ∑ i ∈ range (k + 1), E i
      have j := C _ b
      have g : gs a l k=g2 a l k+g1 a l (k+1) := if_pos (by omega)
      rw [sum_range_succ D,sum_range_succ E]
      --> ⊢ ∑ x ∈ range (k + 1), D x + D (k + 1) + … + … + … ≤ ∑ x ∈ range (k + 1), E x + E (k + 1)
      generalize ∑ i∈range (k+1),D i=S at *
      --> S : ℝ;  ih : k < 1200 → S + … + g2 a l k * (m (k + 1) - m k) ^ 2 + … ≤ ∑ i ∈ range (k + 1), E i
      --> i : S + … + g2 a l k * (m (k + 1) - m k) ^ 2 + … ≤ ∑ i ∈ range (k + 1), E i
      --> ⊢ S + D (k + 1) + … + … + … ≤ …
      simp only [D,Nat.add_sub_cancel,Nat.add_one_ne_zero,if_false,g,g1,g2] at i j ⊢
      --> i : S + (cc a l (k + 1) / 2 - cc a l (k + 1) ^ 2 * BB k / (2 * pp a l k) + (cc a l (k + 1) / 2 - cc a l (k + 1) ^ 2 * (LL (k + 1) - BB (k + 1)) / (2 * pp a l (k + 1)))) * … + (cc a l (k + 1) / 2 - cc a l (k + 1) ^ 2 * BB k / (2 * pp a l k)) * (m (k + 1) - m k) ^ 2 + … ≤ ∑ i ∈ range (k + 1), E i
      --> ⊢ S + ((YY a l (k + 1) * MM (k + 1) + gs a l (k + 1) + (cc a l (k + 1) / 2 - cc a l (k + 1) ^ 2 * BB k / (2 * pp a l k) + (cc a l (k + 1) / 2 - cc a l (k + 1) ^ 2 * (LL (k + 1) - BB (k + 1)) / (2 * pp a l (k + 1))))) * m (k + 1) ^ 2 - 2 * gs a l (k + 1) * m (k + 1) * m (k + 1 + 1)) + … + (cc a l (k + 1 + 1) / 2 - cc a l (k + 1 + 1) ^ 2 * BB (k + 1) / (2 * pp a l (k + 1))) * (m (k + 1 + 1) - m (k + 1)) ^ 2 + … ≤ …
      linear_combination i+j
  have g : gs a l 1199=0 := if_neg (by omega)
  have J := I 1199 (by omega)
  --> J : ∑ i ∈ range (1199 + 1), D i + gs a l 1199 * (m (1199 + 1) ^ 2 - (m (1199 + 1) - m 1199) ^ 2) + g2 a l 1199 * (m (1199 + 1) - m 1199) ^ 2 + cc a l (1199 + 1) * (m (1199 + 1) - m 1199) * (f (rr (1199 + 1)) - (m 1199 + m (1199 + 1)) / 2) ≤ ∑ i ∈ range (1199 + 1), E i
  simp only [g,g2,Nat.reduceAdd,(z a ha l hl).2] at J
  --> J : ∑ i ∈ range 1200, D i + 0 * (m 1200 ^ 2 - (m 1200 - m 1199) ^ 2) + (0 / 2 - 0 ^ 2 * BB 1199 / (2 * pp a l 1199)) * (m 1200 - m 1199) ^ 2 + 0 * (m 1200 - m 1199) * (f (rr 1200) - (m 1199 + m 1200) / 2) ≤ ∑ i ∈ range 1200, E i
  have Q : 0≤quad 1200 _ m := q (a*4+l) (by omega) m
  --> Q : 0 ≤ quad 1200 (fun i j => AA ((a * 4 + l) / 4) ((a * 4 + l) % 4) i j + ∑ s ∈ range 4, uu ((a * 4 + l) / 4) ((a * 4 + l) % 4) s i * MM i * (uu ((a * 4 + l) / 4) ((a * 4 + l) % 4) s j * MM j)) m
  rw [show (a*4+l)/4=a by omega,show (a*4+l)%4=l by omega,quad_add,quad_sum] at Q
  --> Q : 0 ≤ quad 1200 (AA a l) m + ∑ a_1 ∈ range 4, quad 1200 (fun i j => uu a l a_1 i * MM i * (uu a l a_1 j * MM j)) m
  have A : quad 1200 (AA a l) m=∑ i∈range 1200,D i := by
    refine sum_congr rfl fun i b=>?_
    --> i : ℕ;  b : i ∈ range 1200  ⊢ ∑ j ∈ range 1200, m i * AA a l i j * m j = D i
    simp only [AA,mul_add (m i),add_mul _ _ (m _),mul_ite,ite_mul,mul_zero,zero_mul,sum_add_distrib,sum_ite_eq,sum_ite_eq',if_pos b,D]
    --> ⊢ ((m i * (YY a l i * MM i) * m i + m i * gs a l i * m i + if i = 0 then 0 else m i * gs a l (i - 1) * m i) + if i + 1 ∈ range 1200 then m i * (-2 * gs a l i) * m (i + 1) else 0) = (YY a l i * MM i + gs a l i + if i = 0 then 0 else gs a l (i - 1)) * m i ^ 2 - 2 * gs a l i * m i * m (i + 1)
    by_cases n:i+1∈range 1200
    --> n : i + 1 ∈ range 1200
    · rw [if_pos n];/-> ⊢ … + m i * (-2 * gs a l i) * m (i + 1) = … -/ split_ifs <;> ring
    --> n : i + 1 ∉ range 1200
    · have : gs a l i=0 := if_neg (by rw [mem_range] at n;/-> n : ¬i + 1 < 1200  ⊢ ¬i < 1199 -/ omega)
      rw [this];/-> ⊢ ((m i * (YY a l i * MM i) * m i + m i * 0 * m i + …) + if i + 1 ∈ range 1200 then m i * (-2 * 0) * m (i + 1) else 0) = (YY a l i * MM i + 0 + if i = 0 then 0 else gs a l (i - 1)) * m i ^ 2 - 2 * 0 * m i * m (i + 1) -/ split_ifs <;> ring
  have B (s) : quad 1200 (fun i j=>(uu a l s i*MM i)*(uu a l s j*MM j)) m=(∫ r in Set.Ioi 0,st (uu a l s) r*(r^2*f r))^2 := by
    rw [quad_outer,←pow_two,sti h _ (by fun_prop)]
    --> ⊢ (∑ i ∈ range 1200, uu a l s i * MM i * m i) ^ 2 = (∑ k ∈ range 1200, uu a l s k * ∫ (r : ℝ) in rr k..rr (k + 1), r ^ 2 * f r) ^ 2
    refine congrArg (fun x:ℝ=>x^2) (sum_congr rfl fun k b=>?_)
    --> k : ℕ;  b : k ∈ range 1200
    --> ⊢ uu a l s k * MM k * m k = uu a l s k * ∫ (r : ℝ) in rr k..rr (k + 1), r ^ 2 * f r
    rw [mem_range] at b
    --> b : k < 1200
    have : 0<MM k := div_pos (sub_pos.2 (pow_lt_pow_left₀ (lt k b) (rpos h b.le).le (by simp))) three_pos
    simp only [m];/-> ⊢ uu a l s k * MM k * ((∫ (r : ℝ) in rr k..rr (k + 1), r ^ 2 * f r) / MM k) = … -/ field_simp
  simp only [B,A] at Q
  --> Q : 0 ≤ ∑ i ∈ range 1200, D i + ∑ x ∈ range 4, (∫ (r : ℝ) in Set.Ioi 0, st (uu a l x) r * (r ^ 2 * f r)) ^ 2
  rw [e];/-> ⊢ -∑ s ∈ range 4, (∫ (r : ℝ) in Set.Ioi 0, st (uu a l s) r * (r ^ 2 * f r)) ^ 2 ≤ ∑ k ∈ range 1200, E k -/ linear_combination Q+J
lemma bes {f:ℕ→Space→ℝ} (o:Orbitals 17 f) (c:Space) (u) {l:ℕ} {m:ℤ} (hm:m∈Icc (-l:ℤ) l) : ∑ i∈range 17,(∫ r in Set.Ioi 0,st u r*(r^2*partialWave c l m (f i) r))^2≤∑ k∈range 1200,u k^2*MM k := by
  have cs : Continuous (solidHarmonic l m) := by fun_prop
  obtain ⟨C,b⟩ := (isCompact_closedBall (0:Space) 1).exists_bound_of_continuousOn cs.continuousOn
  --> C : ℝ;  b : ∀ x ∈ Metric.closedBall 0 1, ‖solidHarmonic l m x‖ ≤ C
  have K : HasCompactSupport (timesHarmonic (st u) l m) := .intro (isCompact_closedBall 0 (rr 1200)) fun x n=>by
    --> x : Space;  n : x ∉ Metric.closedBall 0 (rr 1200)  ⊢ timesHarmonic (st u) l m x = 0
    rcases stc h ‖x‖ with z|⟨k,b,z,_⟩
    --> z : (‖x‖ ≤ rr 0 ∨ rr 1200 < ‖x‖) ∧ ∀ (u : ℕ → ℝ), st u ‖x‖ = 0
    · simp [timesHarmonic,z.2]
    --> k : ℕ;  b : k < 1200;  z : ‖x‖ ∈ Ce k;  right✝ : ∀ (u : ℕ → ℝ), st u ‖x‖ = u k
    · exact (n (by simpa using z.2.trans (rmono h (i:=k+1) b le_rfl))).elim
  have M : MemLp (timesHarmonic (st u) l m) 2 volume := by
    apply K.memLp_of_bound (C:=(∑ k∈range 1200,|u k|)*C)
    --> ⊢ AEStronglyMeasurable (timesHarmonic (st u) l m) volume
    all_goals first
      | exact Measurable.aestronglyMeasurable (by unfold timesHarmonic;fun_prop)
      | refine .of_forall fun x=>?_
        rw [timesHarmonic,norm_mul]
        exact mul_le_mul (bst _ _) (b _ (by simpa [norm_smul] using inv_mul_le_one (a:=‖x‖))) (norm_nonneg _) (by positivity)
  have N : MemLp (fun x=>timesHarmonic (st u) l m (x-c)) 2 volume := M.comp_measurePreserving (measurePreserving_sub_right volume c)
  have F (i) (b:i∈range 17) : MemLp (f i) 2 volume := by have := o.1 i (mem_range.1 b);/-> this : Trial (f i) -/ exact Decays₂.memLp (by fun_prop)
  refine le_trans (le_of_eq (sum_congr rfl fun i b=>?_)) ((QM.bessel _ F (fun i b j d=>o.2 i (mem_range.1 b) j (mem_range.1 d)) N).trans_eq ?_)
  --> i : ℕ;  b : i ∈ range 17  ⊢ … = (∫ (x : Space), f i x * timesHarmonic (st u) l m (x - c)) ^ 2
  · simp only [mul_comm (f i _)]
    --> ⊢ … = (∫ (x : Space), timesHarmonic (st u) l m (x - c) * f i x) ^ 2
    rw [integral_timesHarmonic_mul c (N.integrable_mul (F i b))];/-> ⊢ … = (∫ (r : ℝ) in Set.Ioi 0, r ^ 2 * (st u r * partialWave c l m (f i) r)) ^ 2 -/ simp only [mul_left_comm]
  --> ⊢ ∫ (x : Space), timesHarmonic (st u) l m (x - c) ^ 2 = ∑ k ∈ range 1200, u k ^ 2 * MM k
  rw [integral_sub_right_eq_self (fun x=>timesHarmonic (st u) l m x^2)]
  --> ⊢ ∫ (x : Space), timesHarmonic (st u) l m x ^ 2 ∂volume = ∑ k ∈ range 1200, u k ^ 2 * MM k
  simp only [pow_two (timesHarmonic ..)]
  --> ⊢ ∫ (x : Space), timesHarmonic (st u) l m x * timesHarmonic (st u) l m x ∂volume = ∑ k ∈ range 1200, u k ^ 2 * MM k
  rw [integral_timesHarmonic_mul_timesHarmonic hm hm (M.integrable_mul M),if_pos ⟨rfl,rfl⟩]
  --> ⊢ ∫ (r : ℝ) in Set.Ioi 0, r ^ 2 * (st u r * st u r) = ∑ k ∈ range 1200, u k ^ 2 * MM k
  have this (r) : r^2*(st u r*st u r)=st (fun k=>u k^2) r*r^2 := by
    rcases stc h r with ⟨_,z⟩|⟨k,_,_,z⟩ <;> simp only [z] <;> ring
  simp only [this];rw [sti h _ (by fun_prop)];/-> ⊢ ∑ k ∈ range 1200, u k ^ 2 * ∫ (r : ℝ) in rr k..rr (k + 1), r ^ 2 = ∑ k ∈ range 1200, u k ^ 2 * MM k -/ norm_num [MM]
def loc (a:ℕ) (f:Space→ℝ) (x:Space) := st (ww a) ‖x-XP a‖*(gradSq f x/2)+st (vv a) ‖x-XP a‖*f x^2
lemma atomb {f:ℕ→Space→ℝ} (o:Orbitals 17 f) (T:∀ i,Test (f i)) {a} (ha:a<7) : -cost a≤∑ i∈range 17,∫ x,loc a (f i) x := by
  have S (i) := sum_radialEnergy_le (w:=st (ww a)) (v:=st (vv a)) (XP a) 3 (T i) (fun r _=>by
      --> i : ℕ;  r : ℝ;  x✝ : r > 0  ⊢ 0 ≤ st (ww a) r
      rcases stc h r with ⟨_,z⟩|⟨k,b,_,z⟩ <;> rw [z]
      --> k : ℕ;  b : k < 1200;  left✝ : r ∈ Ce k;  z : ∀ (u : ℕ → ℝ), st u r = u k  ⊢ 0 ≤ ww a k
      exact (h.2.2.2.1 a ha 0 (by simp) k b).1)
    (by simpa using (ist (ww a) (continuous_const (y:=1))).locallyIntegrable)
    (by simpa only [mul_comm] using (ist (vv a) (continuous_pow 2)).locallyIntegrable) (mst _) (mst _) fun g t=>by
      --> i : ℕ;  g : ℝ → ℝ;  t : Test g  ⊢ 0 ≤ radialEnergy (st (ww a)) (st (vv a)) 3 g
      refine le_trans ?_ (rad h ha (by simp) t)
      --> ⊢ 0 ≤ -∑ s ∈ range 4, (∫ (r : ℝ) in Set.Ioi 0, st (uu a 3 s) r * (r ^ 2 * g r)) ^ 2
      rw [sum_eq_zero,neg_zero]
      --> ⊢ ∀ x ∈ range 4, (∫ (r : ℝ) in Set.Ioi 0, st (uu a 3 x) r * (r ^ 2 * g r)) ^ 2 = 0
      intro s b
      --> s : ℕ;  b : s ∈ range 4  ⊢ (∫ (r : ℝ) in Set.Ioi 0, st (uu a 3 s) r * (r ^ 2 * g r)) ^ 2 = 0
      have this (r) : st (uu a 3 s) r=0 := by
        rcases stc h r with ⟨_,z⟩|⟨k,d,_,z⟩ <;> rw [z]
        --> k : ℕ;  d : k < 1200;  left✝ : r ∈ Ce k;  z : ∀ (u : ℕ → ℝ), st u r = u k  ⊢ uu a 3 s k = 0
        exact h.2.2.2.2.2.1 a ha s (mem_range.1 b) k d
      simp [this]
  --> S : ∀ (i : ℕ), ∑ l ∈ range 3, ∑ m ∈ Icc (-↑l) ↑l, radialEnergy (st (ww a)) (st (vv a)) l (partialWave (XP a) l m (f i)) ≤ ∫ (x : Space), st (ww a) ‖x - XP a‖ * (gradSq (f i) x / 2) + st (vv a) ‖x - XP a‖ * f i x ^ 2
  refine le_trans ?_ (sum_le_sum fun i _=>S i)
  --> ⊢ -cost a ≤ ∑ i ∈ range 17, ∑ l ∈ range 3, ∑ m ∈ Icc (-↑l) ↑l, radialEnergy (st (ww a)) (st (vv a)) l (partialWave (XP a) l m (f i))
  rw [sum_comm,cost,←sum_neg_distrib]
  --> ⊢ ∑ x ∈ range 3, -((2 * ↑x + 1) * ∑ s ∈ range 4, ∑ k ∈ range 1200, uu a x s k ^ 2 * MM k) ≤ ∑ y ∈ range 3, ∑ x ∈ range 17, ∑ m ∈ Icc (-↑y) ↑y, radialEnergy (st (ww a)) (st (vv a)) y (partialWave (XP a) y m (f x))
  refine sum_le_sum fun l b=>?_
  --> l : ℕ;  b : l ∈ range 3
  --> ⊢ -((2 * ↑l + 1) * ∑ s ∈ range 4, ∑ k ∈ range 1200, uu a l s k ^ 2 * MM k) ≤ ∑ x ∈ range 17, ∑ m ∈ Icc (-↑l) ↑l, radialEnergy (st (ww a)) (st (vv a)) l (partialWave (XP a) l m (f x))
  have c : (Icc (-l:ℤ) l).card=2*l+1 := by simp;/-> ⊢ (↑l + 1 + ↑l).toNat = 2 * l + 1 -/ omega
  have k (x:ℝ) : -((2*l+1)*x)=∑ _m∈Icc (-l:ℤ) l,-x := by rw [sum_const,c];/-> ⊢ -((2 * ↑l + 1) * x) = (2 * l + 1) • -x -/ simp
  rw [k,sum_comm (s:=range 17)]
  --> ⊢ ∑ _m ∈ Icc (-↑l) ↑l, -… ≤ ∑ y ∈ Icc (-↑l) ↑l, ∑ x ∈ range 17, radialEnergy (st (ww a)) (st (vv a)) l (partialWave (XP a) l y (f x))
  refine sum_le_sum fun m hm=>le_trans ?_ (sum_le_sum fun i _=>rad h ha (by rw [mem_range] at b;omega) (test_partialWave (T i) ..))
  --> m : ℤ;  hm : m ∈ Icc (-↑l) ↑l
  --> ⊢ … ≤ ∑ i ∈ range 17, -∑ s ∈ range 4, (∫ (r : ℝ) in Set.Ioi 0, st (uu a l s) r * (r ^ 2 * partialWave (XP a) l m (f i) r)) ^ 2
  rw [sum_neg_distrib,sum_comm (s:=range 17)]
  --> ⊢ … ≤ -∑ y ∈ range 4, ∑ x ∈ range 17, (∫ (r : ℝ) in Set.Ioi 0, st (uu a l y) r * (r ^ 2 * partialWave (XP a) l m (f x) r)) ^ 2
  exact neg_le_neg (sum_le_sum fun s _=>bes h o _ _ hm)
end
end

-- Module L
def L.Facts : Prop :=
  (∀ «j» : ℕ, «j» < (5 : ℕ) → ((0 : ℝ) < (Numerics.«wd» «j»))) ∧
  (∀ «a» : ℕ, «a» < (7 : ℕ) → (∀ «j» : ℕ, «j» < (4 : ℕ) → ((0 : ℝ) ≤ (Numerics.«qq» «a» «j»)))) ∧
  (∀ «t» : ℕ, «t» < (2 : ℕ) → (∀ «a» : ℕ, «a» < (7 : ℕ) → (∀ «j» : ℕ, «j» < (41000 : ℕ) → ((Numerics.«TT» «t» «a» … (the rest restates the numerics in Lean)
section
noncomputable section
open QM Numerics Finset
lemma sce (x y) : sc x y=softCoulomb x y := (softCoulomb_eq_boys x y).symm
def SW (a:ℕ) (r:ℝ) := wd 4+st (sd a) r
def PH (x:Space) := ∑ a∈range 7,PW a (SW a ‖x-XP a‖) ‖x-XP a‖
def VT (x:Space) := VN x+PH x
variable (h:R.Facts) (g:L.Facts)
include h g
lemma wPH : Weight PH := by
  have k (a) : Slow fun x=>PW a (SW a ‖x-XP a‖) ‖x-XP a‖ := by
    let B (s:ℝ) := ∑ j∈range 4,|qq a j| *(2*(1/√(s+wd j))/√Real.pi)+|1/√(2*Real.pi*s)-1/√(2*Real.pi*wd 4)|
    have b (s r) : |PW a s r|≤B s := (abs_sub _ _).trans (add_le_add ((abs_sum_le_sum_abs _ _).trans (sum_le_sum fun j _=>by
      --> s r : ℝ;  j : ℕ;  x✝ : j ∈ range 4
      --> ⊢ |qq a j * sc (1 / √(s + wd j)) r| ≤ |qq a j| * (2 * (1 / √(s + wd j)) / √Real.pi)
      rw [abs_mul,sce];exact mul_le_mul_of_nonneg_left (abs_softCoulomb_le (by positivity) _) (abs_nonneg _))) le_rfl)
    refine ⟨by simp only [PW,SW,sce];fun_prop,max (B (wd 4+0)) (∑ k∈range 1200,B (wd 4+sd a k)),0,fun x=>(b _ _).trans ?_⟩
    --> x : Space
    --> ⊢ B (SW a ‖x - XP a‖) ≤ max (B (wd 4 + 0)) (∑ k ∈ range 1200, B (wd 4 + sd a k)) * (1 + ‖x‖) ^ 0
    rw [pow_zero,mul_one,SW]
    --> ⊢ B (wd 4 + st (sd a) ‖x - XP a‖) ≤ max (B (wd 4 + 0)) (∑ k ∈ range 1200, B (wd 4 + sd a k))
    rcases stc h ‖x-XP a‖ with ⟨_,z⟩|⟨k,d,_,z⟩ <;> rw [z]
    --> left✝ : ‖x - XP a‖ ≤ rr 0 ∨ rr 1200 < ‖x - XP a‖;  z : ∀ (u : ℕ → ℝ), st u ‖x - XP a‖ = 0
    --> ⊢ B (wd 4 + 0) ≤ max (B (wd 4 + 0)) (∑ k ∈ range 1200, B (wd 4 + sd a k))
    · exact le_max_left _ _
    --> k : ℕ;  d : k < 1200;  left✝ : ‖x - XP a‖ ∈ Ce k;  z : ∀ (u : ℕ → ℝ), st u ‖x - XP a‖ = u k
    --> ⊢ B (wd 4 + sd a k) ≤ max (B (wd 4 + 0)) (∑ k ∈ range 1200, B (wd 4 + sd a k))
    exact le_max_of_le_right (single_le_sum (f:=fun k=>B (wd 4+sd a k)) (fun _ _=>(abs_nonneg _).trans (b _ 0)) (mem_range.2 d))
  have z (f:ℕ→Space→ℝ) (k:∀ a,Slow (f a)) : Weight fun x=>∑ a∈range 7,f a x := by fun_prop
  exact z _ k
lemma wid (x:Space) : ∃ s>0,PH x-1/√(2*Real.pi*wd 4)≤∑ p∈range 7×ˢrange 4,qq p.1 p.2*softCoulomb (1/√(s+wd p.2)) ‖x-XP p.1‖-1/√(2*Real.pi*s) := by
  have p (a) (b:a∈range 7) : 0<SW a ‖x-XP a‖∧SW a ‖x-XP a‖≤wd 4 := by
    rcases stc h ‖x-XP a‖ with ⟨_,z⟩|⟨k,d,_,z⟩ <;> rw [SW,z]
    --> left✝ : ‖x - XP a‖ ≤ rr 0 ∨ rr 1200 < ‖x - XP a‖;  z : ∀ (u : ℕ → ℝ), st u ‖x - XP a‖ = 0
    --> ⊢ 0 < wd 4 + 0 ∧ wd 4 + 0 ≤ wd 4
    · simpa using g.1 4 (by simp)
    --> k : ℕ;  d : k < 1200;  left✝ : ‖x - XP a‖ ∈ Ce k;  z : ∀ (u : ℕ → ℝ), st u ‖x - XP a‖ = u k
    --> ⊢ 0 < wd 4 + sd a k ∧ wd 4 + sd a k ≤ wd 4
    simpa using g.2.2.2.2.2.2.2.2.1 a (mem_range.1 b) k d
  obtain ⟨a,b,m⟩ := exists_min_image (range 7) (fun a=>SW a ‖x-XP a‖) (by simp)
  --> a : ℕ;  b : a ∈ range 7;  m : ∀ x' ∈ range 7, SW a ‖x - XP a‖ ≤ SW x' ‖x - XP x'‖
  have pa := (p a b).1
  --> pa : 0 < SW a ‖x - XP a‖
  refine ⟨_,pa,?_⟩
  --> ⊢ PH x - 1 / √(2 * Real.pi * wd 4) ≤ ∑ p ∈ range 7 ×ˢ range 4, qq p.1 p.2 * softCoulomb (1 / √(SW a ‖x - XP a‖ + wd p.2)) ‖x - XP p.1‖ - 1 / √(2 * Real.pi * SW a ‖x - XP a‖)
  have A := single_le_sum (f:=fun a=>1/√(2*Real.pi*SW a ‖x-XP a‖)-1/√(2*Real.pi*wd 4)) (fun a b=>by obtain ⟨u,v⟩ := p a b;apply sub_nonneg.2;gcongr) b
  --> A : 1 / √(2 * Real.pi * SW a ‖x - XP a‖) - 1 / √(2 * Real.pi * wd 4) ≤ ∑ x_1 ∈ range 7, (1 / √(2 * Real.pi * SW x_1 ‖x - XP x_1‖) - 1 / √(2 * Real.pi * wd 4))
  have B : ∑ c∈range 7,∑ j∈range 4,qq c j*softCoulomb (1/√(SW c ‖x-XP c‖+wd j)) ‖x-XP c‖≤∑ c∈range 7,∑ j∈range 4,qq c j*softCoulomb (1/√(SW a ‖x-XP a‖+wd j)) ‖x-XP c‖ := by
    refine sum_le_sum fun c d=>sum_le_sum fun j e=>mul_le_mul_of_nonneg_left ?_ (g.2.1 c (mem_range.1 d) j (mem_range.1 e))
    --> c : ℕ;  d : c ∈ range 7;  j : ℕ;  e : j ∈ range 4
    --> ⊢ softCoulomb (1 / √(SW c ‖x - XP c‖ + wd j)) ‖x - XP c‖ ≤ softCoulomb (1 / √(SW a ‖x - XP a‖ + wd j)) ‖x - XP c‖
    have := g.1 j (by simp at e;/-> e : j < 4  ⊢ j < 5 -/ omega)
    --> this : 0 < wd j
    have := m c d
    --> this : SW a ‖x - XP a‖ ≤ SW c ‖x - XP c‖
    apply softCoulomb_mono;/-> ⊢ 1 / √(SW c ‖x - XP c‖ + wd j) ≤ 1 / √(SW a ‖x - XP a‖ + wd j) -/ gcongr
  simp only [PH,PW,sce,sum_product,sum_sub_distrib] at A ⊢
  --> A : … ≤ ∑ x_1 ∈ range 7, … - ∑ x ∈ range 7, 1 / √(2 * Real.pi * wd 4)
  --> ⊢ ∑ x_1 ∈ range 7, ∑ x_2 ∈ range 4, qq x_1 x_2 * softCoulomb (1 / √(SW x_1 ‖x - XP x_1‖ + wd x_2)) ‖x - XP x_1‖ - (∑ x_1 ∈ range 7, 1 / √(2 * Real.pi * SW x_1 ‖x - XP x_1‖) - ∑ x ∈ range 7, 1 / √(2 * Real.pi * wd 4)) - 1 / √(2 * Real.pi * wd 4) ≤ ∑ x_1 ∈ range 7, ∑ x_2 ∈ range 4, qq x_1 x_2 * softCoulomb (1 / √(SW a ‖x - XP a‖ + wd x_2)) ‖x - XP x_1‖ - …
  linarith
lemma env {a} (ha:a<7) {r:ℝ} (hr:0<r) (j:ℕ) (b:j≤41000) (d:j≤r^2*2000) : st (ww a) r≤TT 0 a j/1000000 ∧ st (vv a) r≤TT 1 a j/1000000+PW a (SW a r) r-ZZ a*(1/r)+1/80000*(1/r^2) := by
  have ⟨_,q,t,_,_,c,f,_⟩ := g
  --> left✝² : ∀ j < 5, 0 < wd j;  q : ∀ a < 7, ∀ j < 4, 0 ≤ qq a j
  --> t : ∀ t < 2, ∀ a < 7, ∀ j < 41000, TT t a (j + 1) ≤ TT t a j
  --> left✝¹ : ∀ a < 7, ∀ k < 3, ∀ i < 801, GG a k i = 0 ∨ 0 < i ∧ √(↑(GG a k i) / 2000) ≤ ↑i * 15e-3 - 6 - XX a k ∨ i < 800 ∧ √(↑(GG a k i) / 2000) ≤ XX a k + 6 - (↑i + 1) * 15e-3
  --> left✝ : ∀ i < 801, ∀ j < 801, ∀ k < 801, ∀ t < 2, ∑ a ∈ range 7, TT t a (min (GG a 0 i + GG a 1 j + GG a 2 k) 41000) ≤ mx t
  --> c : ∀ a < 7, ∀ k < 1200, jj k ≤ 41000 ∧ rr (k + 1) ^ 2 * 2000 ≤ ↑(jj k) ∧ ww a k ≤ ↑(TT 0 a (jj k)) / 1000000 ∧ vv a k ≤ ↑(TT 1 a (jj k)) / 1000000 + PW a (wd 4 + sd a k) (rr (k + 1)) - ZZ a / rr k
  --> f : ∀ a < 7, ZZ a ≤ rr 1200 * (Ph a (rr 1200) + ↑(TT 1 a 41000) / 1000000)
  --> right✝ : mx 0 = 999300 ∧ (∀ a < 7, ∀ k < 1200, 0 < wd 4 + sd a k ∧ sd a k ≤ 0) ∧ -353.171 < LB ∧ True
  have Z : 0≤ZZ a∧ZZ a≤9 := by interval_cases a <;> norm_num [ZZ]
  have mo (s) (hs:s<2) (k) (l:j≤k) (b:k≤41000) : (TT s a k:ℝ)≤TT s a j := by
    rw [Nat.cast_le]
    --> ⊢ TT s a k ≤ TT s a j
    induction k,l using Nat.le_induction with
    --> b : j ≤ 41000  ⊢ TT s a j ≤ TT s a j
    | base => rfl
    --> ih : k ≤ 41000 → TT s a k ≤ TT s a j;  b : k + 1 ≤ 41000  ⊢ TT s a (k + 1) ≤ TT s a j
    | succ k _ ih => exact (t s hs a ha k b).trans (ih (by omega))
  have p : 0≤1/r^2 := by positivity
  have p1 : (0:ℝ)≤TT 1 a j := by positivity
  rcases stc h r with ⟨o,z⟩|⟨k,hk,m,z⟩ <;> simp only [SW,z]
  --> o : r ≤ rr 0 ∨ rr 1200 < r;  z : ∀ (u : ℕ → ℝ), st u r = 0
  --> ⊢ 0 ≤ ↑(TT 0 a j) / 1000000 ∧ 0 ≤ ↑(TT 1 a j) / 1000000 + PW a (wd 4 + 0) r - ZZ a * (1 / r) + 1 / 80000 * (1 / r ^ 2)
  · rw [show PW a (wd 4+0) r=Ph a r by simp [PW,Ph]]
    --> ⊢ 0 ≤ ↑(TT 0 a j) / 1000000 ∧ 0 ≤ ↑(TT 1 a j) / 1000000 + Ph a r - ZZ a * (1 / r) + 1 / 80000 * (1 / r ^ 2)
    refine ⟨by positivity,?_⟩
    --> ⊢ 0 ≤ ↑(TT 1 a j) / 1000000 + Ph a r - ZZ a * (1 / r) + 1 / 80000 * (1 / r ^ 2)
    rcases o with o|o
    --> o : r ≤ rr 0
    · have : 0≤Ph a r := sum_nonneg fun i b=>mul_nonneg (q a ha i (mem_range.1 b)) (mul_nonneg (by positivity) (boys_nonneg ..))
      have : ZZ a*(1/r)≤1/80000*(1/r^2) := by have := h.1.2;field_simp;/-> this : rr 0 < 11e-7  ⊢ ZZ a * r * 80000 ≤ 1 -/ nlinarith
      linarith
    --> o : rr 1200 < r
    have r0 := rpos h le_rfl
    --> r0 : 0 < rr 1200
    have : rr 1200*Ph a (rr 1200)≤r*Ph a r := by
      have e (μ r:ℝ) : r*sc μ r=2/√Real.pi*∫ t in 0..μ*r,Real.exp (-t^2) := by
        have := intervalIntegral.smul_integral_comp_mul_right (a:=0) (b:=μ) (fun t=>Real.exp (-t^2)) r
        --> this : r • ∫ (x : ℝ) in 0..μ, Real.exp (-(x * r) ^ 2) = ∫ (x : ℝ) in 0 * r..μ * r, Real.exp (-x ^ 2)
        simp only [zero_mul,smul_eq_mul,mul_pow] at this
        --> this : r * ∫ (x : ℝ) in 0..μ, Real.exp (-(x ^ 2 * r ^ 2)) = ∫ (x : ℝ) in 0..μ * r, Real.exp (-x ^ 2)
        rw [←this,sce,softCoulomb,mul_left_comm];/-> ⊢ 2 / √Real.pi * (r * ∫ (t : ℝ) in 0..μ, Real.exp (-t ^ 2 * r ^ 2)) = 2 / √Real.pi * (r * ∫ (x : ℝ) in 0..μ, Real.exp (-(x ^ 2 * r ^ 2))) -/ simp only [neg_mul]
      simp only [Ph,mul_sum,mul_left_comm _ (qq a _),e]
      refine sum_le_sum fun i b=>mul_le_mul_of_nonneg_left (mul_le_mul_of_nonneg_left ?_ (by positivity)) (q a ha i (mem_range.1 b))
      --> i : ℕ;  b : i ∈ range 4
      --> ⊢ ∫ (t : ℝ) in 0..1 / √(wd 4 + wd i) * rr 1200, Real.exp (-t ^ 2) ≤ ∫ (t : ℝ) in 0..1 / √(wd 4 + wd i) * r, Real.exp (-t ^ 2)
      exact intervalIntegral.integral_mono_interval le_rfl (by positivity) (by gcongr) (.of_forall fun _=>(Real.exp_pos _).le) (Continuous.intervalIntegrable (by fun_prop) _ _)
    have : ZZ a*(1/r)≤TT 1 a j/1000000+Ph a r := by
      rw [mul_one_div,div_le_iff₀ hr];/-> ⊢ ZZ a ≤ (↑(TT 1 a j) / 1000000 + Ph a r) * r -/ linarith [f a ha,mul_le_mul (mo 1 (by simp) _ b le_rfl) o.le r0.le p1]
    linarith
  --> k : ℕ;  hk : k < 1200;  m : r ∈ Ce k;  z : ∀ (u : ℕ → ℝ), st u r = u k
  --> ⊢ ww a k ≤ ↑(TT 0 a j) / 1000000 ∧ vv a k ≤ ↑(TT 1 a j) / 1000000 + PW a (wd 4 + sd a k) r - ZZ a * (1 / r) + 1 / 80000 * (1 / r ^ 2)
  obtain ⟨c0,c1,c2,c3⟩ := c a ha k hk
  --> c0 : jj k ≤ 41000;  c1 : rr (k + 1) ^ 2 * 2000 ≤ ↑(jj k);  c2 : ww a k ≤ ↑(TT 0 a (jj k)) / 1000000
  --> c3 : vv a k ≤ ↑(TT 1 a (jj k)) / 1000000 + PW a (wd 4 + sd a k) (rr (k + 1)) - ZZ a / rr k
  have sq := pow_le_pow_left₀ hr.le m.2 2
  --> sq : r ^ 2 ≤ rr (k + 1) ^ 2
  have l : j≤jj k := by exact_mod_cast (by linarith : (j:ℝ)≤jj k)
  have : PW a (wd 4+sd a k) (rr (k+1))≤PW a (wd 4+sd a k) r := (sub_le_sub_iff_right _).2 <| sum_le_sum fun i b=>mul_le_mul_of_nonneg_left (mul_le_mul_of_nonneg_left (boys_antitone 0 (mul_le_mul_of_nonneg_left sq (sq_nonneg _))) (by positivity)) (q a ha i (mem_range.1 b))
  rw [mul_one_div (ZZ a)]
  --> ⊢ ww a k ≤ ↑(TT 0 a j) / 1000000 ∧ vv a k ≤ … - ZZ a / r + 1 / 80000 * (1 / r ^ 2)
  constructor <;> linarith [mo 0 (by simp) _ l c0,mo 1 (by simp) _ l c0,div_le_div_of_nonneg_left Z.1 (rpos h hk.le) m.1.le]
lemma axisb (k) (hk:k<3) (x:ℝ) : ∃ i<801,∀ a<7,GG a k i≤(x-XX a k)^2*2000 := by
  obtain ⟨i,e⟩ : ∃ i,i=min ⌊(x+6)*(200/3)⌋₊ 800 := ⟨_,rfl⟩
  refine ⟨i,by omega,fun a ha=>?_⟩
  --> a : ℕ;  ha : a < 7
  rcases g.2.2.2.1 a ha k hk i (by omega) with z|⟨p,z⟩|⟨p,z⟩
  --> z : GG a k i = 0
  · rw [z,Nat.cast_zero];/-> ⊢ 0 ≤ (x - XX a k) ^ 2 * 2000 -/ positivity
  --> p : 0 < i;  z : √(↑(GG a k i) / 2000) ≤ ↑i * 15e-3 - 6 - XX a k
  · have : (i:ℝ)≤(x+6)*(200/3) := (Nat.le_floor_iff' p.ne').1 (by omega)
    linarith [(Real.sqrt_le_iff.1 (z.trans (show _≤x-XX a k by linarith))).2]
  --> p : i < 800;  z : √(↑(GG a k i) / 2000) ≤ XX a k + 6 - (↑i + 1) * 15e-3
  · have := Nat.lt_floor_add_one ((x+6)*(200/3))
    --> this : (x + 6) * (200 / 3) < ↑⌊(x + 6) * (200 / 3)⌋₊ + 1
    rw [show ⌊(x+6)*(200/3)⌋₊=i by omega] at this
    --> this : (x + 6) * (200 / 3) < ↑i + 1
    linarith [(Real.sqrt_le_iff.1 (z.trans (show _≤XX a k-x by linarith))).2]
lemma ptw (f) (x:Space) (n:∀ a,x≠XP a) : ∑ a∈range 7,loc a f x≤0.49965*gradSq f x+(mx 1/1000000)*f x^2+VT x*f x^2+1/80000*∑ a∈range 7,1/‖x-XP a‖^2*f x^2 := by
  obtain ⟨i,bi,I⟩ := axisb h g 0 (by simp) (x 0)
  --> i : ℕ;  bi : i < 801;  I : ∀ a < 7, ↑(GG a 0 i) ≤ (x.ofLp 0 - XX a 0) ^ 2 * 2000
  obtain ⟨j,bj,J⟩ := axisb h g 1 (by simp) (x 1)
  --> j : ℕ;  bj : j < 801;  J : ∀ a < 7, ↑(GG a 1 j) ≤ (x.ofLp 1 - XX a 1) ^ 2 * 2000
  obtain ⟨k,bk,K⟩ := axisb h g 2 (by simp) (x 2)
  --> k : ℕ;  bk : k < 801;  K : ∀ a < 7, ↑(GG a 2 k) ≤ (x.ofLp 2 - XX a 2) ^ 2 * 2000
  have E (a) (b:a∈range 7) := env h g (mem_range.1 b) (norm_sub_pos_iff.2 (n a)) (min (GG a 0 i+GG a 1 j+GG a 2 k) 41000) (by omega) (by
    --> a : ℕ;  b : a ∈ range 7  ⊢ ↑(min (GG a 0 i + GG a 1 j + GG a 2 k) 41000) ≤ ‖x - XP a‖ ^ 2 * 2000
    rw [mem_range] at b
    --> b : a < 7
    push_cast;refine (min_le_left _ _).trans ?_
    --> ⊢ ↑(GG a 0 i) + ↑(GG a 1 j) + ↑(GG a 2 k) ≤ ‖x - XP a‖ ^ 2 * 2000
    simp [EuclideanSpace.norm_sq_eq,Fin.sum_univ_three,XP];/-> ⊢ … ≤ ((x.ofLp 0 - XX a 0) ^ 2 + (x.ofLp 1 - XX a 1) ^ 2 + (x.ofLp 2 - XX a 2) ^ 2) * 2000 -/ linarith [I a b,J a b,K a b])
  --> E : ∀ a ∈ range 7, st (ww a) ‖x - XP a‖ ≤ ↑(TT 0 a (min (GG a 0 i + GG a 1 j + GG a 2 k) 41000)) / 1000000 ∧ st (vv a) ‖x - XP a‖ ≤ ↑(TT 1 a (min (GG a 0 i + GG a 1 j + GG a 2 k) 41000)) / 1000000 + PW a (SW a ‖x - XP a‖) ‖x - XP a‖ - ZZ a * (1 / ‖x - XP a‖) + 1 / 80000 * (1 / ‖x - XP a‖ ^ 2)
  have A := sum_le_sum fun a b=>(E a b).1
  --> A : ∑ i ∈ range 7, st (ww i) ‖x - XP i‖ ≤ ∑ i_1 ∈ range 7, ↑(TT 0 i_1 (min (GG i_1 0 i + GG i_1 1 j + GG i_1 2 k) 41000)) / 1000000
  have B := sum_le_sum fun a b=>(E a b).2
  --> B : ∑ i ∈ range 7, st (vv i) ‖x - XP i‖ ≤ ∑ i_1 ∈ range 7, (↑(TT 1 i_1 (min (GG i_1 0 i + GG i_1 1 j + GG i_1 2 k) 41000)) / 1000000 + PW i_1 (SW i_1 ‖x - XP i_1‖) ‖x - XP i_1‖ - ZZ i_1 * (1 / ‖x - XP i_1‖) + 1 / 80000 * (1 / ‖x - XP i_1‖ ^ 2))
  have G (t) (b:t<2) := (Nat.cast_le (α:=ℝ)).2 (g.2.2.2.2.1 i bi j bj k bk t b)
  --> G : ∀ t < 2, ↑(∑ a ∈ range 7, TT t a (min (GG a 0 i + GG a 1 j + GG a 2 k) 41000)) ≤ ↑(mx t)
  have G0 := G 0 (by simp)
  --> G0 : ↑(∑ a ∈ range 7, TT 0 a (min (GG a 0 i + GG a 1 j + GG a 2 k) 41000)) ≤ ↑(mx 0)
  have G1 := G 1 (by simp)
  --> G1 : ↑(∑ a ∈ range 7, TT 1 a (min (GG a 0 i + GG a 1 j + GG a 2 k) 41000)) ≤ ↑(mx 1)
  rw [g.2.2.2.2.2.2.2.1] at G0
  --> G0 : ↑(∑ a ∈ range 7, TT 0 a (min (GG a 0 i + GG a 1 j + GG a 2 k) 41000)) ≤ ↑999300
  simp only [Nat.cast_sum,Nat.cast_ofNat] at G0 G1
  --> G0 : ∑ x ∈ range 7, ↑(TT 0 x (min (GG x 0 i + GG x 1 j + GG x 2 k) 41000)) ≤ 999300
  --> G1 : ∑ x ∈ range 7, ↑(TT 1 x (min (GG x 0 i + GG x 1 j + GG x 2 k) 41000)) ≤ ↑(mx 1)
  have p : 0≤gradSq f x := by unfold gradSq;/-> ⊢ 0 ≤ ∑ k, pd (unit k) f x ^ 2 -/ positivity
  simp only [loc,VT,VN,PH,sum_add_distrib,sum_sub_distrib,←sum_mul,←mul_sum,←sum_div] at A B ⊢
  --> A : ∑ i ∈ range 7, st (ww i) ‖x - XP i‖ ≤ (∑ i_1 ∈ range 7, …) / 1000000
  --> B : ∑ i ∈ range 7, st (vv i) ‖x - XP i‖ ≤ (∑ i_1 ∈ range 7, …) / 1000000 + ∑ x_1 ∈ range 7, PW x_1 (SW x_1 ‖x - XP x_1‖) ‖x - XP x_1‖ - ∑ x_1 ∈ range 7, ZZ x_1 * (1 / ‖x - XP x_1‖) + 1 / 80000 * ∑ i ∈ range 7, 1 / ‖x - XP i‖ ^ 2
  --> ⊢ (∑ i ∈ range 7, st (ww i) ‖x - XP i‖) * (gradSq f x / 2) + (∑ i ∈ range 7, st (vv i) ‖x - XP i‖) * f x ^ 2 ≤ … + (-∑ a ∈ range 7, ZZ a * (1 / ‖x - XP a‖) + ∑ a ∈ range 7, PW a (SW a ‖x - XP a‖) ‖x - XP a‖) * f x ^ 2 + 1 / 80000 * ((∑ i ∈ range 7, 1 / ‖x - XP i‖ ^ 2) * f x ^ 2)
  linear_combination (gradSq f x/2)*(A+G0/1000000)+f x^2*(B+G1/1000000)
lemma oneb {f:Space→ℝ} (T:Test f) (N:∫ x,f x^2=1) : ∑ a∈range 7,∫ x,loc a f x≤form₁ VN f f+(∫ x,PH x*(f x*f x))+mx 1/1000000 := by
  have wp := wPH h g
  --> wp : Weight PH
  have wt : Weight VT := by unfold VT;/-> ⊢ Weight fun x => VN x + PH x -/ fun_prop
  have s (u a) : Slow fun x=>st u ‖x-XP a‖ := ⟨by fun_prop,_,0,fun x=>by rw [pow_zero,mul_one];/-> u : ℕ → ℝ;  a : ℕ;  x : Space  ⊢ |st u ‖x - XP a‖| ≤ ?m.135 u a -/ exact bst u _⟩
  have ig : Integrable (gradSq f) := by unfold gradSq;/-> ⊢ Integrable (fun x => ∑ k, pd (unit k) f x ^ 2) volume -/ fun_prop
  have i (u v:Space→ℝ) (_:Slow u) (_:Slow v) : Integrable fun x=>u x*(gradSq f x/2)+v x*f x^2 := by unfold gradSq;/-> ⊢ Integrable (fun x => u x * ((∑ k, pd (unit k) f x ^ 2) / 2) + v x * f x ^ 2) volume -/ fun_prop
  have I (a) (_:a∈range 7) : Integrable (loc a f) := i _ _ (s _ _) (s _ _)
  rw [←integral_finsetSum _ I]
  --> ⊢ ∫ (a : Space), ∑ i ∈ range 7, loc i f a ≤ …
  refine (integral_mono_ae (integrable_finsetSum _ I) (by fun_prop) ((ae_all_iff.2 fun a=>volume.ae_ne (XP a)).mono (ptw h g f))).trans ?_
  --> ⊢ ∫ (x : Space), 0.49965 * gradSq f x + ↑(mx 1) / 1000000 * f x ^ 2 + VT x * f x ^ 2 + 1 / 80000 * ∑ a ∈ range 7, 1 / ‖x - XP a‖ ^ 2 * f x ^ 2 ≤ …
  have H := sum_le_sum fun a (_:a∈range 7)=>hardy T (XP a)
  --> H : ∑ i ∈ range 7, ∫ (x : Space), 1 / ‖x - XP i‖ ^ 2 * f x ^ 2 ≤ ∑ i ∈ range 7, 4 * ∫ (x : Space), gradSq f x
  simp only [sum_const,card_range,nsmul_eq_mul,Nat.cast_ofNat] at H
  --> H : ∑ i ∈ range 7, ∫ (x : Space), 1 / ‖x - XP i‖ ^ 2 * f x ^ 2 ≤ 7 * (4 * ∫ (x : Space), gradSq f x)
  simp only [VT,add_mul,←pow_two,form₁_self wVN T.trial]
  --> ⊢ ∫ (x : Space), … + (VN x * f x ^ 2 + PH x * f x ^ 2) + … ≤ (((∫ (x : Space), gradSq f x) / 2 + ∫ (x : Space), VN x * f x ^ 2) + ∫ (x : Space), PH x * f x ^ 2) + ↑(mx 1) / 1000000
  simp (disch:=fun_prop) only [integral_add,integral_const_mul,integral_finsetSum,N]
  --> ⊢ (0.49965 * ∫ (a : Space), gradSq f a) + ↑(mx 1) / 1000000 * 1 + ((∫ (a : Space), VN a * f a ^ 2) + ∫ (a : Space), PH a * f a ^ 2) + 1 / 80000 * ∑ i ∈ range 7, ∫ (a : Space), 1 / ‖a - XP i‖ ^ 2 * f a ^ 2 ≤ (((∫ (a : Space), gradSq f a) / 2 + ∫ (a : Space), VN a * f a ^ 2) + ∫ (a : Space), PH a * f a ^ 2) + ↑(mx 1) / 1000000
  linarith
lemma lowb {a b:ℕ→Space→ℝ} (A:Orbitals 17 a) (B:Orbitals 17 b) (ta:∀ i,Test (a i)) (tb:∀ i,Test (b i)) : LB≤EN a b := by
  have wp := wPH h g
  --> wp : Weight PH
  choose W W0 W1 using wid h g
  --> W : Space → ℝ;  W0 : ∀ (x : Space), W x > 0
  --> W1 : ∀ (x : Space), PH x - 1 / √(2 * Real.pi * wd 4) ≤ ∑ p ∈ range 7 ×ˢ range 4, qq p.1 p.2 * softCoulomb (1 / √(W x + wd p.2)) ‖x - XP p.1‖ - 1 / √(2 * Real.pi * W x)
  have S {f:ℕ→Space→ℝ} (o:Orbitals 17 f) (T:∀ i,Test (f i)) := ((sum_le_sum fun a b=>atomb h o T (mem_range.1 b)).trans_eq sum_comm).trans (sum_le_sum fun i b=>oneb h g (T i) (by simpa [pow_two] using o.2 i (mem_range.1 b) i (mem_range.1 b)))
  --> S : ∀ {f : ℕ → Space → ℝ}, Orbitals 17 f → (∀ (i : ℕ), Test (f i)) → ∑ i ∈ range 7, -cost i ≤ ∑ i ∈ range 17, ((form₁ VN (f i) (f i) + ∫ (x : Space), PH x * (f i x * f i x)) + ↑(mx 1) / 1000000)
  let c := JJ/2+34/√(2*Real.pi*wd 4)
  let V (x:Config 34) := c+∑ i,-PH (x i)+∑ i,∑ j∈Iio i,1/‖x i-x j‖
  have t : TwoBody V c (fun x=>-PH x) (fun x y=>1/‖x-y‖) := {eq:=fun _=>rfl,symm:=fun x y=>by rw [norm_sub_rev]}
  have P : 0≤∫ x,V x*(occupy 34 17 a b x*occupy 34 17 a b x) := by
    refine integral_nonneg_of_ae (ae_distinct.mono fun x d=>mul_nonneg ?_ (mul_self_nonneg _))
    --> x : Config 34;  d : ∀ (i j : Fin 34), i ≠ j → x i ≠ x j  ⊢ 0 ≤ V x
    have O := (onsager_clouds x (w:=fun i=>W (x i)) (fun _=>W0 _) (range 7×ˢrange 4) (fun p=>qq p.1 p.2) (fun p=>XP p.1) (v:=fun p=>wd p.2) (fun p m=>g.1 _ (by simp at m;omega))).trans (sum_le_sum fun i _=>sum_le_sum fun j l=>softCoulomb_le _ (norm_sub_pos_iff.2 (d i j (mem_Iio.1 l).ne')))
    --> O : ∑ i, (∑ a ∈ range 7 ×ˢ range 4, qq a.1 a.2 * softCoulomb (1 / √(W (x i) + wd a.2)) ‖x i - XP a.1‖ - 1 / √(2 * Real.pi * W (x i))) - (∑ a ∈ range 7 ×ˢ range 4, ∑ b ∈ range 7 ×ˢ range 4, qq a.1 a.2 * softCoulomb (1 / √(wd a.2 + wd b.2)) ‖XP a.1 - XP b.1‖ * qq b.1 b.2) / 2 ≤ ∑ i, ∑ i_1 < i, 1 / ‖x i - x i_1‖
    have e (a b) : (if a≠b then √(∑ k∈range 3,(XX a k-XX b k)^2) else 0)=‖XP a-XP b‖ := by
      rw [←dXP];/-> ⊢ (if a ≠ b then ‖XP a - XP b‖ else 0) = ‖XP a - XP b‖ -/ by_cases z:a=b <;> simp [z]
    have O2 := sum_le_sum fun i (_:i∈univ)=>W1 (x i)
    --> O2 : ∑ i, (PH (x i) - 1 / √(2 * Real.pi * wd 4)) ≤ ∑ i, (∑ p ∈ range 7 ×ˢ range 4, qq p.1 p.2 * softCoulomb (1 / √(W (x i) + wd p.2)) ‖x i - XP p.1‖ - 1 / √(2 * Real.pi * W (x i)))
    simp only [sum_product,sum_sub_distrib,sum_const,card_univ,Fintype.card_fin,nsmul_eq_mul,Nat.cast_ofNat] at O O2
    --> O : ∑ x_1, ∑ x_2 ∈ range 7, ∑ x_3 ∈ range 4, qq x_2 x_3 * softCoulomb (1 / √(W (x x_1) + wd x_3)) ‖x x_1 - XP x_2‖ - ∑ x_1, 1 / √(2 * Real.pi * W (x x_1)) - (∑ x ∈ range 7, ∑ x_1 ∈ range 4, ∑ x_2 ∈ range 7, ∑ x_3 ∈ range 4, qq x x_1 * softCoulomb (1 / √(wd x_1 + wd x_3)) ‖XP x - XP x_2‖ * qq x_2 x_3) / 2 ≤ ∑ i, ∑ i_1 < i, 1 / ‖x i - x i_1‖
    --> O2 : ∑ x_1, PH (x x_1) - 34 * (1 / √(2 * Real.pi * wd 4)) ≤ ∑ x_1, ∑ x_2 ∈ range 7, ∑ x_3 ∈ range 4, qq x_2 x_3 * softCoulomb (1 / √(W (x x_1) + wd x_3)) ‖x x_1 - XP x_2‖ - ∑ x_1, 1 / √(2 * Real.pi * W (x x_1))
    simp only [V,c,JJ,e,sce,sum_neg_distrib]
    --> ⊢ 0 ≤ (∑ x ∈ range 7, ∑ x_1 ∈ range 4, ∑ x_2 ∈ range 7, ∑ x_3 ∈ range 4, qq x x_1 * softCoulomb (1 / √(wd x_1 + wd x_3)) ‖XP x - XP x_2‖ * qq x_2 x_3) / 2 + 34 / √(2 * Real.pi * wd 4) + -∑ x_1, PH (x x_1) + ∑ i, ∑ j < i, 1 / ‖x i - x j‖
    linear_combination O+O2
  have e := (elements_mean t).single A B rfl
  rw [e] at P
  rw [EN,(elements_molecule 34 17 nuclei).single A B rfl,nr,LB]
  have s := S A ta
  --> s : ∑ i ∈ range 7, -cost i ≤ ∑ i ∈ range 17, ((form₁ VN (a i) (a i) + ∫ (x : Space), PH x * (a i x * a i x)) + ↑(mx 1) / 1000000)
  --> ⊢ (long)
  have u := S B tb
  --> u : ∑ i ∈ range 7, -cost i ≤ ∑ i ∈ range 17, ((form₁ VN (b i) (b i) + ∫ (x : Space), PH x * (b i x * b i x)) + ↑(mx 1) / 1000000)
  --> ⊢ (long)
  simp only [mul_one_div,neg_mul,integral_neg,sum_neg_distrib,vn,neg_neg,sum_add_distrib,sum_const,card_range,nsmul_eq_mul,Nat.cast_ofNat,c] at P s u ⊢
  --> s : -∑ x ∈ range 7, cost x ≤ (∑ x ∈ range 17, form₁ VN (a x) (a x) + ∑ x ∈ range 17, ∫ (x_1 : Space), PH x_1 * (a x x_1 * a x x_1)) + 17 * (↑(mx 1) / 1000000)
  --> u : -∑ x ∈ range 7, cost x ≤ (∑ x ∈ range 17, form₁ VN (b x) (b x) + ∑ x ∈ range 17, ∫ (x_1 : Space), PH x_1 * (b x x_1 * b x x_1)) + 17 * (↑(mx 1) / 1000000)
  --> ⊢ (long)
  linear_combination P+s+u
lemma lowc {a b:Fin 17→Space→ℝ} (A:AreOrbitals a) (B:AreOrbitals b) : LB≤hartreeFock nuclei a b := by
  have e {a:Fin 17→Space→ℝ} (A:AreOrbitals a) : ∃ f,Orbitals 17 f∧(∀ i,Test (f i))∧a=fun i:Fin 17=>f i := by
    have t (i) : Test (a i) := ⟨(A.1 i).1,(A.1 i).2⟩
    refine ⟨fun i=>a (Fin.ofNat 17 i),⟨fun _ _=>(t _).trial,fun i b j c=>?_⟩,fun _=>t _,by simp⟩
    --> B : AreOrbitals b✝;  i : ℕ;  b : i < 17;  j : ℕ;  c : j < 17
    --> ⊢ ∫ (y : Space), a (Fin.ofNat 17 i) y * a (Fin.ofNat 17 j) y = if i = j then 1 else 0
    simp [A.2,Fin.ext_iff,Nat.mod_eq_of_lt b,Nat.mod_eq_of_lt c]
  obtain ⟨a,o,t,rfl⟩ := e A
  --> a : ℕ → Orbital;  o : Orbitals 17 a;  t : ∀ (i : ℕ), Test (a i);  A : AreOrbitals fun i => a ↑i
  --> ⊢ LB ≤ hartreeFock nuclei (fun i => a ↑i) b
  obtain ⟨b,p,u,rfl⟩ := e B
  --> b : ℕ → Orbital;  p : Orbitals 17 b;  u : ∀ (i : ℕ), Test (b i);  B : AreOrbitals fun i => b ↑i
  --> ⊢ LB ≤ hartreeFock nuclei (fun i => a ↑i) fun i => b ↑i
  rw [hfEN o p];/-> ⊢ LB ≤ EN a b -/ exact lowb h g o p t u
end
end

-- Module U
def U.Facts : Prop :=
  (∀ «i» : ℕ, «i» < (128 : ℕ) → ((0 : ℝ) < (Numerics.«ex» «i»))) ∧
  (∀ «i» : ℕ, «i» < (17 : ℕ) → ((0 : ℝ) < (Numerics.«GW» «i» «i»))) ∧
  ((Numerics.«UB») < (-(292.771 : ℝ))) ∧
  True
section
noncomputable section
open QM Numerics Finset
lemma cvs {F:ℕ→Space→ℝ} {f} (h:Converges F f) {c:ℕ→ℝ} {d} (t:Filter.Tendsto c .atTop (nhds d)) : Converges (fun n x=>c n*F n x) fun x=>d*f x := by
  obtain ⟨B,hB⟩ := t.abs.bddAbove_range
  exact h.bounded_mul (G:=fun n _=>c n) (g:=fun _=>d) (fun _=>measurable_const) (fun n _=>hB ⟨n,rfl⟩) (.of_forall fun _ _=>t)
lemma aps {F:ℕ→Space→ℝ} {f} (h:Approximates F f) {c:ℕ→ℝ} {d} (t:Filter.Tendsto c .atTop (nhds d)) : Approximates (fun n x=>c n*F n x) fun x=>d*f x := by
  have e (v:Space) (c:ℝ) (f:Space→ℝ) : pd v (fun x=>c*f x)=fun x=>c*pd v f x := by
    ext x; change fderiv ℝ (c•f) x v=_; rw [fderiv_const_smul_field];rfl
  refine ⟨fun n=>by have := h.test n; fun_prop,by have := h.trial; fun_prop,cvs h.value t,fun v=>?_⟩
  simp only [e];exact cvs (h.slope v) t
lemma gsa {a:ℕ→Space→ℝ} (h:Orbitals 17 a) (k) (hk:k≤17) : ∃ F:ℕ→ℕ→Space→ℝ,(∀ i<k,Approximates (F i) (a i)) ∧ ∀ᶠ n in .atTop,∀ i<k,∀ j<k,∫ x,F i n x*F j n x=if i=j then 1 else 0 := by
  induction k with
  --> hk : 0 ≤ 17
  --> ⊢ ∃ F, (∀ i < 0, Approximates (F i) (a i)) ∧ ∀ᶠ (n : ℕ) in Filter.atTop, ∀ i < 0, ∀ j < 0, …
  | zero => simp
  | succ k ih =>
    --> ih : k ≤ 17 → ∃ F, (∀ i < k, Approximates (F i) (a i)) ∧ ∀ᶠ (n : ℕ) in Filter.atTop, ∀ i < k, ∀ j < k, ∫ (x : Space), F i n x * F j n x = if i = j then 1 else 0
    --> hk : k + 1 ≤ 17
    --> ⊢ ∃ F, (∀ i < k + 1, Approximates (F i) (a i)) ∧ ∀ᶠ (n : ℕ) in Filter.atTop, ∀ i < k + 1, ∀ j < k + 1, …
    obtain ⟨F,A,O⟩ := ih (by omega)
    --> F : ℕ → ℕ → Space → ℝ;  A : ∀ i < k, Approximates (F i) (a i)
    --> O : ∀ᶠ (n : ℕ) in Filter.atTop, ∀ i < k, ∀ j < k, ∫ (x : Space), F i n x * F j n x = if i = j then 1 else 0
    obtain ⟨G,g⟩ := (h.1 k hk).exists_approximates
    --> G : ℕ → Space → ℝ;  g : Approximates G (a k)
    let c (i n) := -∫ x,F i n x*G n x
    have tc (i) (hi:i<k) : Filter.Tendsto (c i) .atTop (nhds 0) := by
      simpa [h.2 i (by omega) k hk,hi.ne] using ((A i hi).value.mul g.value).integral.neg
    let H (n x) := G n x+∑ i∈range k,c i n*F i n x
    have aH : Approximates H (a k) := by
      simpa using g.add (Approximates.sum (range k) (fun _=>1) fun i hi=>aps (A i (mem_range.1 hi)) (tc i (mem_range.1 hi)))
    let N (n) := ∫ x,H n x*H n x
    have tN : Filter.Tendsto N .atTop (nhds 1) := by simpa [h.2 k hk k hk] using (aH.value.mul aH.value).integral
    refine ⟨fun i=>if i=k then fun n x=>(√(N n))⁻¹*H n x else F i,fun i hi=>?_,?_⟩
    --> i : ℕ;  hi : i < k + 1
    --> ⊢ Approximates ((fun i => if i = k then fun n x => (√(N n))⁻¹ * H n x else F i) i) (a i)
    · by_cases e:i=k
      --> e : i = k
      · simpa [e] using aps aH (tN.sqrt.inv₀ (by simp))
      --> e : ¬i = k
      · simpa [e] using A i (by omega)
    --> ⊢ ∀ᶠ (n : ℕ) in Filter.atTop, ∀ i < k + 1, ∀ j < k + 1, ∫ (x : Space), (fun i => if i = k then fun n x => (√(N n))⁻¹ * H n x else F i) i n x * (fun i => if i = k then fun n x => (√(N n))⁻¹ * H n x else F i) j n x = if i = j then 1 else 0
    filter_upwards [O,tN.eventually (lt_mem_nhds one_pos)] with n o p i hi j hj
    --> n : ℕ;  o : ∀ i < k, ∀ j < k, ∫ (x : Space), F i n x * F j n x = if i = j then 1 else 0;  p : 0 < N n
    --> i : ℕ;  hi : i < k + 1;  j : ℕ;  hj : j < k + 1
    --> ⊢ ∫ (x : Space), (if i = k then fun n x => (√(N n))⁻¹ * H n x else F i) n x * (if j = k then fun n x => (√(N n))⁻¹ * H n x else F j) n x = if i = j then 1 else 0
    have z (i) (hi:i<k) : ∫ x,H n x*F i n x=0 := by
      have t := (A i hi).test n
      --> t : Test (F i n)
      have t' := g.test n
      --> t' : Test (G n)
      have I (j) (hj:j∈range k) : Integrable fun x=>c j n*(F j n x*F i n x) := by
        have := (A j (mem_range.1 hj)).test n; /-> this : Test (F j n) -/ fun_prop
      simp only [H,add_mul,sum_mul,mul_assoc]
      --> ⊢ ∫ (x : Space), G n x * F i n x + ∑ x_1 ∈ range k, c x_1 n * (F x_1 n x * F i n x) = 0
      rw [integral_add (by fun_prop) (integrable_finsetSum _ I),integral_finsetSum _ I,sum_congr rfl fun j hj=>by rw [integral_const_mul,o j (mem_range.1 hj) i hi]]
      --> ⊢ ((∫ (a : Space), G n a * F i n a) + ∑ j ∈ range k, c j n * if j = i then 1 else 0) = 0
      simp [hi,c,mul_comm]
    by_cases e:i=k <;> by_cases f:j=k
    --> e : i = k;  f : j = k
    · simp only [e,f,if_true,mul_mul_mul_comm _ (H n _) _ (H n _),integral_const_mul]
      --> ⊢ (√(N n))⁻¹ * (√(N n))⁻¹ * ∫ (a : Space), H n a * H n a = 1
      rw [←mul_inv,Real.mul_self_sqrt p.le];/-> ⊢ (N n)⁻¹ * ∫ (a : Space), H n a * H n a = 1 -/ exact inv_mul_cancel₀ p.ne'
    --> e : i = k;  f : ¬j = k
    · simp [e,f,Ne.symm f,mul_assoc,integral_const_mul,z j (by omega)]
    --> e : ¬i = k;  f : j = k
    · simp [e,f,mul_comm (F i n _),mul_assoc,integral_const_mul,z i (by omega)]
    --> e : ¬i = k;  f : ¬j = k
    · simpa [e,f] using o i (by omega) j (by omega)
lemma csr {F:ℕ→Space→ℝ} {f} (h:Converges F f) (r:Rapid f) : Filter.Tendsto (fun n=>selfRepulsion (F n)) .atTop (nhds (selfRepulsion f)) := …  -- left out, as it's proved elsewhere
lemma upp {a:ℕ→Space→ℝ} (h:Orbitals 17 a) (q:ℝ) (H:∀ a:Fin 17→Space→ℝ,AreOrbitals a→q≤hartreeFock nuclei a a) : q≤EN a a := by
  obtain ⟨F,A',O⟩ := gsa h 17 le_rfl
  --> F : ℕ → ℕ → Space → ℝ;  A' : ∀ i < 17, Approximates (F i) (a i)
  --> O : ∀ᶠ (n : ℕ) in Filter.atTop, ∀ i < 17, ∀ j < 17, ∫ (x : Space), F i n x * F j n x = if i = j then 1 else 0
  have A (i:Fin 17) := A' i i.2
  --> A : ∀ (i : Fin 17), Approximates (F ↑i) (a ↑i)
  rw [←hfEN h h]
  --> ⊢ q ≤ hartreeFock nuclei (fun i => a ↑i) fun i => a ↑i
  refine ge_of_tendsto ?_ (O.mono fun n o=>H (fun i=>F i n) ⟨fun i=>⟨((A i).test n).1,((A i).test n).2⟩,fun i j=>by simpa [Fin.ext_iff] using o i i.2 j j.2⟩)
  --> ⊢ Filter.Tendsto (fun n => hartreeFock nuclei (fun i => F (↑i) n) fun i => F (↑i) n) Filter.atTop (nhds (hartreeFock nuclei (fun i => a ↑i) fun i => a ↑i))
  have s : Filter.Tendsto (fun n=>oneSpin fun i:Fin 17=>F i n) .atTop (nhds (oneSpin fun i:Fin 17=>a i)) :=
    (tendsto_finset_sum _ fun i _=>(Converges.sum univ fun k _=>((A i).slope (unit k)).sq.div_const 2).integral).sub
      (tendsto_finset_sum _ fun i _=>tendsto_finset_sum _ fun j _=>csr ((A i).value.mul (A j).value) (by have := (A i).trial; have := (A j).trial; show Rapid fun x=>a i x*a j x; /-> i : Fin 17;  x✝¹ : i ∈ univ;  j : Fin 17;  x✝ : j ∈ univ;  this✝ : Trial (a ↑i);  this : Trial (a ↑j) -/ fun_prop))
  have d := Converges.sum univ fun i _=>(A i).value.sq
  --> d : Converges (fun n x => ∑ a, F (↑a) n x ^ 2) fun x => ∑ a_1, a (↑a_1) x ^ 2
  have r (b:Fin 17→Space→ℝ) (t:∀ i,Trial (b i)) : Rapid fun x=>∑ i,b i x^2+∑ i,b i x^2 := by fun_prop
  exact (s.add s).add (((csr (d.add d) (r _ fun i=>(A i).trial)).const_add _).sub ((d.add d).integral_mul (by simp only [vn];/-> ⊢ Weight fun r => -VN r -/ fun_prop)))
def bs (i:ℕ) := gto (ex i) (.toLp 2 fun k=>ce i k) (fun _=>0)
lemma tri (n) (f:ℕ→ℕ→ℝ) : ∑ i∈range n,∑ j∈range n,f i j=∑ i∈range n,∑ j∈range (i+1),(f i j+if j=i then 0 else f j i) := by
  induction n with
  --> ⊢ ∑ i ∈ range 0, ∑ j ∈ range 0, f i j = ∑ i ∈ range 0, ∑ j ∈ range (i + 1), (f i j + if j = i then 0 else f j i)
  | zero => simp
  | succ n ih =>
    --> ih : ∑ i ∈ range n, ∑ j ∈ range n, f i j = ∑ i ∈ range n, ∑ j ∈ range (i + 1), (f i j + if j = i then 0 else f j i)
    --> ⊢ ∑ i ∈ range (n + 1), ∑ j ∈ range (n + 1), f i j = ∑ i ∈ range (n + 1), …
    conv_rhs => rw [sum_range_succ,←ih,sum_range_succ,sum_add_distrib,sum_congr rfl fun j (hj:j∈range n)=>if_neg (mem_range.1 hj).ne]
    --> ⊢ … = ∑ i ∈ range n, ∑ j ∈ range n, f i j + (∑ x ∈ range n, f n x + ∑ x ∈ range n, f x n + (f n n + if n = n then 0 else f n n))
    simp [sum_range_succ,sum_add_distrib];/-> ⊢ ∑ x ∈ range n, ∑ j ∈ range n, f x j + ∑ j ∈ range n, f n j + (∑ x ∈ range n, f x n + f n n) = ∑ x ∈ range n, ∑ j ∈ range n, f x j + (∑ j ∈ range n, f n j + ∑ x ∈ range n, f x n + f n n) -/ ring
lemma upv (h:U.Facts) : ∃ a,Orbitals 17 a ∧ EN a a=UB := by
  obtain ⟨p,g,_⟩ := h
  --> p : ∀ i < 128, 0 < ex i;  g : ∀ i < 17, 0 < GW i i;  right✝ : UB < -292.771 ∧ True
  have t (i) (hi:i<128) : Trial (bs i) := by have := p i hi; unfold bs; /-> this : 0 < ex i  ⊢ Trial (gto (ex i) (WithLp.toLp 2 fun k => ce i ↑k) fun x => 0) -/ fun_prop (disch:=assumption)
  have P {i j} (hi:i<128) (hj:j<128) := add_pos (p i hi) (p j hj)
  --> P : ∀ {i j : ℕ}, i < 128 → j < 128 → 0 < ex i + ex j
  have o : Orbitals 17 (combine 128 bs GU) := orbitals_of_gramSchmidt t SS CO GW
    (fun i hi j hj=>by rw [bs,bs,gto_overlap (P hi hj),SS,Finset.prod_range];/-> i : ℕ;  hi : i < 128;  j : ℕ;  hj : j < 128  ⊢ ∏ k, qm_overlap (ex i) ((WithLp.toLp 2 fun k => ce i ↑k).ofLp k) 0 (ex j) ((WithLp.toLp 2 fun k => ce j ↑k).ofLp k) 0 = ∏ i_1, ov i j ↑i_1 -/ rfl)
    (fun j _ i _=>by rw [GW];try simp only [Finset.sum_range]) (fun i p=>by rw [GU];try simp only [Finset.sum_range]) g
  refine ⟨_,o,?_⟩
  --> ⊢ EN (combine 128 bs GU) (combine 128 bs GU) = UB
  rw [EN,(elements_molecule 34 17 nuclei).density (P:=DM) (Q:=DM) t o o rfl (fun _ _=>rfl) (fun _ _=>rfl),UB,nr]
  refine congrArg₂ (fun x y:ℝ=>NR+x+y/2) (sum_congr rfl fun i hi=>sum_congr rfl fun j hj=>congrArg _ ?_) ?_
  --> i : ℕ;  hi : i ∈ range 128;  j : ℕ;  hj : j ∈ range 128
  --> ⊢ form₁ (fun y => -(List.map (fun n => n.1 / ‖y - n.2‖) nuclei).sum) (bs i) (bs j) = KE i j / 2 - ∑ a ∈ range 7, ZZ a * NA i j a
  · rw [mem_range] at hi hj
    --> hi : i < 128;  hj : j < 128
    have ti := t i hi
    --> ti : Trial (bs i)
    have tj := t j hj
    --> tj : Trial (bs j)
    have n (a) : ∫ x,1/‖x-XP a‖*(bs i x*bs j x)=NA i j a := by
      rw [bs,bs,gto_coulomb (P hi hj)]
      --> ⊢ (2 * Real.pi / (ex i + ex j) * hermiteSum (ex i) (WithLp.toLp 2 fun k => ce i ↑k) (fun x => 0) (ex j) (WithLp.toLp 2 fun k => ce j ↑k) (fun x => 0) fun t => hermiteCoulomb 0 (ex i + ex j) t (productCentre (ex i) (WithLp.toLp 2 fun k => ce i ↑k) (ex j) (WithLp.toLp 2 fun k => ce j ↑k) - XP a)) = NA i j a
      simp [NA,hermiteSum,hermiteCoulomb_zero,KK,PC,productCentre,XP,sum_range_succ,prod_range_succ,mul_assoc]
    have k : ∑ k,∫ x,pd (unit k) (bs i) x*pd (unit k) (bs j) x=KE i j := by
      simp only [bs,gto_slopes (P hi hj),KE,Finset.sum_range,Finset.prod_range,ov,Fin.ext_iff]
    simp only [vn,neg_neg]
    --> ⊢ form₁ (fun y => VN y) (bs i) (bs j) = KE i j / 2 - ∑ a ∈ range 7, ZZ a * NA i j a
    rw [form₁_eq wVN ti tj]
    --> ⊢ ∑ k, (∫ (x : Space), pd (unit k) (bs i) x * pd (unit k) (bs j) x) / 2 + ∫ (x : Space), VN x * (bs i x * bs j x) = …
    simp only [VN,neg_mul,integral_neg,sum_mul,mul_assoc]
    --> ⊢ … + -∫ (a : Space), ∑ x ∈ range 7, ZZ x * (1 / ‖a - XP x‖ * (bs i a * bs j a)) = …
    rw [integral_finsetSum (range 7) (fun _ _=>by fun_prop)]
    --> ⊢ … + -∑ i_1 ∈ range 7, ∫ (a : Space), ZZ i_1 * (1 / ‖a - XP i_1‖ * (bs i a * bs j a)) = …
    simp only [integral_const_mul,n,←sum_div,k];/-> ⊢ KE i j / 2 + -∑ x ∈ range 7, ZZ x * NA i j x = KE i j / 2 - ∑ a ∈ range 7, ZZ a * NA i j a -/ ring
  --> ⊢ ∑ p ∈ range 128, ∑ q ∈ range 128, ∑ r ∈ range 128, ∑ s ∈ range 128, ((DM p q + DM p q) * (DM r s + DM r s) - DM p s * DM q r - DM p s * DM q r) * ∫ (y : Space) (z : Space), (bs p * bs q) y * (bs r * bs s) z / ‖y - z‖ = ∑ p ∈ range 128, ∑ q ∈ range (p + 1), ∑ r ∈ range 128, ∑ s ∈ range (r + 1), (D5 p q r s + if q = p then 0 else D5 q p r s) * ER p q r s
  trans ∑ p∈range 128,∑ q∈range 128,∑ r∈range 128,∑ s∈range 128,D4 p q r s*ER p q r s
  --> ⊢ … = ∑ p ∈ range 128, ∑ q ∈ range 128, ∑ r ∈ range 128, ∑ s ∈ range 128, D4 p q r s * ER p q r s
  · refine sum_congr rfl fun i hi=>sum_congr rfl fun j hj=>sum_congr rfl fun k hk=>sum_congr rfl fun l hl=>congrArg₂ _ (by unfold D4;ring) ?_
    --> i : ℕ;  hi : i ∈ range 128;  j : ℕ;  hj : j ∈ range 128;  k : ℕ;  hk : k ∈ range 128;  l : ℕ
    --> hl : l ∈ range 128
    --> ⊢ ∫ (y : Space) (z : Space), (bs i * bs j) y * (bs k * bs l) z / ‖y - z‖ = ER i j k l
    rw [mem_range] at hi hj hk hl
    --> hi : i < 128;  hj : j < 128;  hk : k < 128;  hl : l < 128
    simp only [Pi.mul_apply,bs]
    --> ⊢ ∫ (y : Space) (z : Space), gto (ex i) (WithLp.toLp 2 fun k => ce i ↑k) (fun x => 0) y * gto (ex j) (WithLp.toLp 2 fun k => ce j ↑k) (fun x => 0) y * (gto (ex k) (WithLp.toLp 2 fun k_1 => ce k ↑k_1) (fun x => 0) z * gto (ex l) (WithLp.toLp 2 fun k => ce l ↑k) (fun x => 0) z) / ‖y - z‖ = ER i j k l
    rw [gto_repulsion (P hi hj) (P hk hl)]
    simp [ER,hermiteSum,hermiteCoulomb_zero,KK,PC,productCentre,sum_range_succ,prod_range_succ,mul_assoc]
  --> ⊢ ∑ p ∈ range 128, ∑ q ∈ range 128, ∑ r ∈ range 128, ∑ s ∈ range 128, D4 p q r s * ER p q r s = …
  have k (i j) : KK i j=KK j i := by
    refine prod_congr rfl fun k _=>?_
    --> k : ℕ;  x✝ : k ∈ range 3
    --> ⊢ qm_product (ex i) (ce i k) 0 (ex j) (ce j k) 0 0 = qm_product (ex j) (ce j k) 0 (ex i) (ce i k) 0 0
    simp [qm_product,qm_expansion];/-> ⊢ ex i * ex j / (ex i + ex j) * (ce i k - ce j k) ^ 2 = ex j * ex i / (ex j + ex i) * (ce j k - ce i k) ^ 2 -/ ring_nf
  have c (i j k) : PC i j k=PC j i k := by unfold PC;/-> ⊢ (ex i * ce i k + ex j * ce j k) / (ex i + ex j) = (ex j * ce j k + ex i * ce i k) / (ex j + ex i) -/ ring
  have e (p q r s) : ER p q s r=ER p q r s := by simp only [ER,k s r,c s r,add_comm (ex s) (ex r)]
  have e' (p q r s) : ER q p r s=ER p q r s := by simp only [ER,k q p,c q p,add_comm (ex q) (ex p)]
  have z (p q) : ∑ r∈range 128,∑ s∈range 128,D4 p q r s*ER p q r s=∑ r∈range 128,∑ s∈range (r+1),D5 p q r s*ER p q r s := by
    rw [tri];refine sum_congr rfl fun r _=>sum_congr rfl fun s _=>?_
    --> r : ℕ;  x✝¹ : r ∈ range 128;  s : ℕ;  x✝ : s ∈ range (r + 1)
    --> ⊢ (D4 p q r s * ER p q r s + if s = r then 0 else D4 p q s r * ER p q s r) = D5 p q r s * ER p q r s
    rw [D5,e p q r s];/-> ⊢ (D4 p q r s * ER p q r s + if s = r then 0 else D4 p q s r * ER p q r s) = (D4 p q r s + if s = r then 0 else D4 p q s r) * ER p q r s -/ split_ifs <;> ring
  simp only [z];rw [tri]
  --> ⊢ ∑ i ∈ range 128, ∑ j ∈ range (i + 1), (∑ r ∈ range 128, ∑ s ∈ range (r + 1), D5 i j r s * ER i j r s + if j = i then 0 else ∑ r ∈ range 128, ∑ s ∈ range (r + 1), D5 j i r s * ER j i r s) = …
  refine sum_congr rfl fun p _=>sum_congr rfl fun q _=>?_
  --> p : ℕ;  x✝¹ : p ∈ range 128;  q : ℕ;  x✝ : q ∈ range (p + 1)
  --> ⊢ (∑ r ∈ range 128, ∑ s ∈ range (r + 1), D5 p q r s * ER p q r s + if q = p then 0 else ∑ r ∈ range 128, ∑ s ∈ range (r + 1), D5 q p r s * ER q p r s) = …
  split_ifs <;> simp only [add_zero,add_mul,sum_add_distrib,e' p q]
end
end

-- Module Main
theorem Facts.R (h : _root_.Facts) : R.Facts :=
  ⟨h.1, h.2.1, h.2.2.1, h.2.2.2.1, h.2.2.2.2.1, h.2.2.2.2.2.1, trivial⟩
theorem Facts.L (h : _root_.Facts) : L.Facts := …  -- left out, as it's much like another proof
theorem Facts.U (h : _root_.Facts) : U.Facts :=
  ⟨h.2.2.2.2.2.2.2.2.2.2.2.2.2.2.2.2.1, h.2.2.2.2.2.2.2.2.2.2.2.2.2.2.2.2.2.1, h.2.2.2.2.2.2.2.2.2.2.2.2.2.2.2.2.2.2.1, trivial⟩
section
theorem main : Facts → Claim (-353.171) ∧ ¬Claim (-292.771) := by
  intro h
  --> h : Facts
  obtain ⟨a,o,e⟩ := upv h.U
  --> a : ℕ → QM.Orbital;  o : QM.Orbitals 17 a;  e : EN a a = Numerics.UB
  have u := h.U.2.2.1
  --> u : Numerics.UB < -292.771
  have l := h.L.2.2.2.2.2.2.2.2.2.1
  --> l : -353.171 < Numerics.LB
  constructor
  --> ⊢ Claim (-353.171)
  · refine le_csInf ?_ ?_
    --> ⊢ {E | ∃ α β, AreOrbitals α ∧ AreOrbitals β ∧ E = hartreeFock nuclei α β}.Nonempty
    · by_contra n
      --> n : ¬{E | ∃ α β, AreOrbitals α ∧ AreOrbitals β ∧ E = hartreeFock nuclei α β}.Nonempty  ⊢ False
      linarith [upp o (EN a a+1) fun b B=>(n ⟨_,b,b,B,B,rfl⟩).elim]
    --> ⊢ ∀ b ∈ {E | ∃ α β, AreOrbitals α ∧ AreOrbitals β ∧ E = hartreeFock nuclei α β}, -353.171 ≤ b
    · rintro _ ⟨a,b,A,B,rfl⟩
      --> o : QM.Orbitals 17 a✝;  e : EN a✝ a✝ = Numerics.UB;  a b : Fin 17 → Space → ℝ;  A : AreOrbitals a
      --> B : AreOrbitals b  ⊢ -353.171 ≤ hartreeFock nuclei a b
      linarith [lowc h.R h.L A B]
  --> ⊢ ¬Claim (-292.771)
  · intro c
    --> c : Claim (-292.771)  ⊢ False
    have := upp o (-292.771) fun b B=>le_trans c (csInf_le ⟨Numerics.LB,by rintro _ ⟨a,b,A,B,rfl⟩;exact lowc h.R h.L A B⟩ ⟨b,b,B,B,rfl⟩)
    --> this : -292.771 ≤ EN a a
    linarith
end
```
